# The pass of BeH + Be → Be + BeH: bounds proved in Lean

## Problem

I want rigorous lower and upper bounds on the total energy, in hartree, at the top of the lowest collinear path for the reaction BeH + Be → Be + BeH. The nuclei stay on a line in the order Be, H, Be, while the two distances between neighbours change continuously from (2.5, 5.5) to (5.5, 2.5) bohr. The quantity is the infimum, over such paths, of the highest ground-state energy on the path. The Hamiltonian is the nonrelativistic Coulomb one, with point nuclei clamped at each geometry, and the energy includes their repulsion.

## Result

The exact value is between -32.67023 and -29.65349. The bounds differ by 9.2% of the size of the lower one.

## The claim in Lean 4

```lean
import Mathlib

open MeasureTheory

abbrev Space := EuclideanSpace ℝ (Fin 3)

/-- `N` quantum particles: their masses, their potential energy, and a condition on their wave function. -/
structure Particles (N : ℕ) where
  mass : Fin N → ℝ
  potential : (Fin N → Space) → ℝ
  Allowed : ((Fin N → Space) → ℝ) → Prop

def Particles.IsState {N : ℕ} (S : Particles N) (ψ : (Fin N → Space) → ℝ) : Prop :=
  ContDiff ℝ (⊤ : ℕ∞) ψ ∧ HasCompactSupport ψ ∧ S.Allowed ψ ∧ ∫ x, ψ x ^ 2 = 1

noncomputable def kinetic {N : ℕ} (mass : Fin N → ℝ) (ψ : (Fin N → Space) → ℝ)
    (x : Fin N → Space) : ℝ :=
  ∑ i, ∑ k, fderiv ℝ ψ x (Pi.single i (EuclideanSpace.single k 1)) ^ 2 / (2 * mass i)

noncomputable def Particles.energy {N : ℕ} (S : Particles N) (ψ : (Fin N → Space) → ℝ) : ℝ :=
  ∫ x, (kinetic S.mass ψ x + S.potential x * ψ x ^ 2)

noncomputable def Particles.groundEnergy {N : ℕ} (S : Particles N) : ℝ :=
  sInf (S.energy '' {ψ | S.IsState ψ})

/-- The Pauli principle for electrons, of which the first `up` have spin up and the rest spin down. -/
def Pauli {N : ℕ} (up : ℕ) (ψ : (Fin N → Space) → ℝ) : Prop :=
  ∀ i j : Fin N, i ≠ j → (i.val < up ↔ j.val < up) → ∀ x, ψ (x ∘ Equiv.swap i j) = -ψ x

/-- The Coulomb energy of electrons at `x`, among nuclei given as (charge, position). -/
noncomputable def coulomb {N : ℕ} (nuclei : List (ℝ × Space)) (x : Fin N → Space) : ℝ :=
  ∑ i, ((∑ j ∈ Finset.Iio i, 1 / ‖x i - x j‖) - (nuclei.map fun n => n.1 / ‖x i - n.2‖).sum)

/-- The Coulomb repulsion of the nuclei, with each pair counted once. -/
noncomputable def nuclearRepulsion : List (ℝ × Space) → ℝ
  | [] => 0
  | n :: rest => (rest.map fun m => n.1 * m.1 / ‖n.2 - m.2‖).sum + nuclearRepulsion rest

/-- `N` electrons, `up` of them with spin up, among fixed nuclei. -/
noncomputable def molecule (N up : ℕ) (nuclei : List (ℝ × Space)) : Particles N where
  mass _ := 1
  potential x := coulomb nuclei x + nuclearRepulsion nuclei
  Allowed := Pauli up

/-- The same particles, with a further condition on their wave function. -/
def Particles.restrict {N : ℕ} (S : Particles N) (P : ((Fin N → Space) → ℝ) → Prop) : Particles N :=
  { S with Allowed := fun ψ => S.Allowed ψ ∧ P ψ }

/-- The same particles, with `V` added to their potential energy. -/
def Particles.perturb {N : ℕ} (S : Particles N) (V : (Fin N → Space) → ℝ) : Particles N :=
  { S with potential := fun x => S.potential x + V x }

/-- The energy levels, by the min-max principle. They are counted from 0, with multiplicity. -/
noncomputable def Particles.level {N : ℕ} (S : Particles N) (k : ℕ) : ℝ :=
  sInf {E | ∃ ψ : Fin (k + 1) → (Fin N → Space) → ℝ, ∀ c : Fin (k + 1) → ℝ, ∑ a, c a ^ 2 = 1 →
    S.IsState (∑ a, c a • ψ a) ∧ S.energy (∑ a, c a • ψ a) ≤ E}

noncomputable def mean {N : ℕ} (f ψ : (Fin N → Space) → ℝ) : ℝ :=
  ∫ x, f x * ψ x ^ 2

/-- The value of `A` in the ground state, or its least value if there are several: the lower limit of
`A ψ` as the energy of `ψ` tends to the lowest. -/
noncomputable def Particles.groundValue {N : ℕ} (S : Particles N) (A : ((Fin N → Space) → ℝ) → ℝ) : ℝ :=
  sSup {a | ∃ ε > 0, ∀ ψ, S.IsState ψ → S.energy ψ ≤ S.groundEnergy + ε → a ≤ A ψ}

/-- The least height that `f` must reach on a continuous path from `a` to `b` within `D`. -/
noncomputable def mountainPass {X : Type} [TopologicalSpace X] (f : X → ℝ) (D : Set X) (a b : X) : ℝ :=
  sInf {height | JoinedIn {x ∈ D | f x ≤ height} a b}

noncomputable def energyAt (r : ℝ × ℝ) : ℝ :=
  (molecule 9 5 [(4, !₂[0, 0, -r.1]), (1, !₂[0, 0, 0]), (4, !₂[0, 0, r.2])]).groundEnergy

noncomputable def quantity : ℝ :=
  mountainPass energyAt {r | 0 < r.1 ∧ 0 < r.2} (2.5, 5.5) (5.5, 2.5)

def Claim (bound : ℝ) : Prop :=
  bound ≤ quantity
```

## Numerical facts

These assertions were checked in ball arithmetic. The proof assumes them, as the proposition `Facts` about exact real numbers, with their definitions in the namespace `Numerics`. A body of `...` stands for an array in the certificate.

```python
bits = 128
def nb() -> Nat: ...
def nk() -> Nat: ...
def ue(k:Nat,i:Nat) -> Real: ...
def uz(k:Nat,i:Nat) -> Real: ...
def uc(k:Nat,a:Nat,i:Nat) -> Real: ...
def ur(k:Nat,i:Nat) -> Real: ...
def ub() -> Real: ...
def vol(a:Real) -> Real:
    return sqrt(pi/a)**3
@table(nk(),nb(),nb())
def ov(k:Nat,i:Nat,j:Nat) -> Real:
    return exp(-(ue(k,i)*ue(k,j)/(ue(k,i)+ue(k,j)))*(uz(k,j)-uz(k,i))**2)*vol(ue(k,i)+ue(k,j))
@table(nk(),nb(),nb())
def cen(k:Nat,i:Nat,j:Nat) -> Real:
    return (ue(k,i)*uz(k,i)+ue(k,j)*uz(k,j))/(ue(k,i)+ue(k,j))
def ki(k:Nat,i:Nat,j:Nat) -> Real:
    m=ue(k,i)*ue(k,j)/(ue(k,i)+ue(k,j))
    return m*(6-4*m*(uz(k,j)-uz(k,i))**2)*ov(k,i,j)
@table(nk(),9,nb())
def gv(k:Nat,a:Nat,m:Nat) -> Real:
    return uc(k,a,m)-sum((sum(uc(k,a,i)*gv(k,b,j)*ov(k,i,j) for i in range(nb()) for j in range(nb()))/sum(gv(k,b,i)*gv(k,b,j)*ov(k,i,j) for i in range(nb()) for j in range(nb())) if a//5==b//5 else 0)*gv(k,b,m) for b in range(a))
@table(nk(),9)
def gn(k:Nat,b:Nat) -> Real:
    return sum(gv(k,b,i)*gv(k,b,j)*ov(k,i,j) for i in range(nb()) for j in range(nb()))
def co(k:Nat,a:Nat,i:Nat) -> Real:
    return gv(k,a,i)/sqrt(gn(k,a))
@table(nk(),nb(),nb())
def da(k:Nat,i:Nat,j:Nat) -> Real:
    return sum(co(k,a,i)*co(k,a,j) for a in range(5))
@table(nk(),nb(),nb())
def db(k:Nat,i:Nat,j:Nat) -> Real:
    return sum(co(k,a+5,i)*co(k,a+5,j) for a in range(4))
def dd(k:Nat,i:Nat,j:Nat) -> Real:
    return da(k,i,j)+db(k,i,j)
def eri(k:Nat,i:Nat,j:Nat,l:Nat,m:Nat) -> Real:
    p=(ue(k,i)+ue(k,j))*(ue(k,l)+ue(k,m))/((ue(k,i)+ue(k,j))+(ue(k,l)+ue(k,m)))
    return 2/sqrt(pi)*(ov(k,i,j)*ov(k,l,m))*sqrt(p)*boys(0,p*(cen(k,l,m)-cen(k,i,j))**2)
def two(k:Nat) -> Real:
    @table(nb(),nb(),nb(),nb())
    def t(i:Nat,j:Nat,l:Nat,m:Nat) -> Real:
        return eri(k,i,j,l,m) if j<=i and m<=l and l<=i else 0
    def s(i:Nat,j:Nat,l:Nat,m:Nat) -> Real:
        return t(i,j,l,m) if l<=i else t(l,m,i,j)
    return sum((dd(k,i,j)*dd(k,l,m)-da(k,i,m)*da(k,j,l)-db(k,i,m)*db(k,j,l))*s(max(i,j),min(i,j),max(l,m),min(l,m)) for i in range(nb()) for j in range(nb()) for l in range(nb()) for m in range(nb()))
def at1(w:Real,p:Real,d:Real,h:Real) -> Real:
    return w*boys(0,p*(d+h)**2) if 0<=w else w*boys(0,p*max(d-h,0)**2)
def att(k:Nat,c:Real,h:Real) -> Real:
    return sum(at1(dd(k,i,j)*(2/sqrt(pi)*ov(k,i,j)*sqrt(ue(k,i)+ue(k,j))),ue(k,i)+ue(k,j),abs(c-cen(k,i,j)),h) for i in range(nb()) for j in range(nb()))
@table(nk())
def efix(k:Nat) -> Real:
    return sum(dd(k,i,j)*ki(k,i,j) for i in range(nb()) for j in range(nb()))/2+two(k)/2-att(k,0,0)
def pm(k:Nat,m:Nat,i:Nat) -> Real:
    return ur(k,i)+(real(m)+0.5)/32*(ur(k+1,i)-ur(k,i))
def ph(k:Nat,i:Nat) -> Real:
    return abs(ur(k+1,i)-ur(k,i))/64
def pl(k:Nat,m:Nat,i:Nat) -> Real:
    return pm(k,m,i)-ph(k,i)
assert ur(0,0)==2.5 and ur(0,1)==5.5 and ur(nk(),0)==5.5 and ur(nk(),1)==2.5 and all(all(0<ue(k,i) for i in range(nb())) and all(0<gn(k,a) for a in range(9)) and all(0<pl(k,m,0) and 0<pl(k,m,1) and efix(k)-4*att(k,-pm(k,m,0),ph(k,0))-4*att(k,pm(k,m,1),ph(k,1))+4/pl(k,m,0)+4/pl(k,m,1)+16/(pl(k,m,0)+pl(k,m,1))<=ub() for m in range(32)) for k in range(nk()))
def rn(e:Nat) -> Nat: ...
def nq() -> Nat: ...
def sn(k:Nat) -> Nat: ...
def kg(k:Nat) -> Nat: ...
def fn() -> Nat: ...
def cn(i:Nat) -> Nat: ...
def rc(e:Nat,n:Nat) -> Real: ...
def ra(e:Nat,n:Nat) -> Real: ...
def rb(i:Nat,j:Nat) -> Real: ...
def be(i:Nat) -> Real: ...
def sf(i:Nat) -> Real: ...
def sa(i:Nat) -> Real: ...
def an(i:Nat) -> Real: ...
def lam() -> Real: ...
def kap() -> Real: ...
def lb() -> Real: ...
def kc(k:Nat) -> Real: ...
def ka(k:Nat) -> Real: ...
def kp(k:Nat) -> Real: ...
def se(k:Nat,l:Nat) -> Real: ...
def sm(k:Nat,l:Nat) -> Real: ...
def sp(k:Nat,l:Nat) -> Real: ...
def fa(n:Nat) -> Real: ...
def fp(n:Nat) -> Real: ...
def fc(n:Nat) -> Real: ...
def fd(n:Nat) -> Real: ...
def yd(c:Nat,p:Nat,n:Nat,j:Nat,d:Nat) -> Real: ...

def zc(i:Nat) -> Real:
    return 1 if i==1 else 4
def zp(i:Nat) -> Real:
    return -2.5 if i==0 else 0 if i==1 else 5.5
def rl(e:Nat,x:Real,y:Real) -> Real:
    return sum(rc(e,n)*exp(-ra(e,n)*(y if 0<=rc(e,n) else x)**2) for n in range(rn(e)))
def gd(n:Nat,m:Nat,a:Real,b:Real) -> Real:
    return a+(b-a)*m/n
def yy(c:Nat,p:Nat,n:Nat,j:Nat) -> Real:
    return sum(yd(c,p,n*1000//cn(c),j,d)*(n*1000%cn(c)/cn(c))**d for d in range(4))
def p3(a:Real,b:Real,c:Real,d:Real,e:Real,f:Real) -> Real:
    return min(a,min(a*d-b*b,(a*d-b*b)*(a*f-c*c)-(a*e-b*c)**2))
def rq(p:Real,q:Real,f:Real,g:Real,y0:Real,y1:Real,y2:Real,y3:Real,y4:Real,y5:Real,d0:Real,d1:Real,d2:Real,d3:Real,d4:Real,d5:Real) -> Real:
    return p3(q-d0-2*f*y1-2*g*y2-y0*y0/p,-d1-f*y3-g*y4-y0*y1/p,-d2-f*y4-g*y5-y0*y2/p,-d3-y1*y1/p,-d4-y1*y2/p,-d5-y2*y2/p)
def rcell(c:Nat,p:Nat,n:Nat,x:Real,y:Real) -> Real:
    @table(2,6)
    def Y(m:Nat,j:Nat) -> Real:
        return yy(c,p,n+m,j)
    @table(6)
    def E(j:Nat) -> Real:
        return (Y(1,j)-Y(0,j))/(y-x)
    t=1 if p==0 else 1-rl(7+(2*(c//2)+1),y,x)
    u=rl(2*(c//2)+p,x,y)
    q=min(x**2*u,y**2*u)-2*zc(c//2)*y+2*real(c%2)*t
    @table(2,2)
    def F(k:Nat,m:Nat) -> Real:
        return min(x**2*rl(14+6*k+c,x,y),y**2*rl(14+6*k+c,x,y)) if m==0 else max(x**2*rl(14+6*k+c,y,x),y**2*rl(14+6*k+c,y,x))
    def S(m:Nat,f:Real,g:Real) -> Real:
        return rq(x**2*t,q,f,g,Y(m,0),Y(m,1),Y(m,2),Y(m,3),Y(m,4),Y(m,5),E(0),E(1),E(2),E(3),E(4),E(5))
    def T(m:Nat) -> Real:
        return min(min(S(m,F(0,0),F(1,0)),S(m,F(0,0),F(1,1))),min(S(m,F(0,1),F(1,0)),S(m,F(0,1),F(1,1))))
    return min(t,min(T(0),T(1)))
assert all(0<=ra(e,n) for e in range(27) for n in range(rn(e))) and all(0<rb(i,0) and rb(i,0)<rb(i,1) and rb(i,1)<rb(i,2) and rb(i,2)<=3 for i in range(3)) and rb(0,2)+rb(1,2)<2.5
assert all(0<cn(c) and all(0<rcell(c,p,n,gd(cn(c),n,rb(c//2,p),rb(c//2,p+1)),gd(cn(c),n+1,rb(c//2,p),rb(c//2,p+1))) for p in range(2) for n in range(cn(c))) and rb(c//2,0)*max((zc(c//2)+0.01)**2-rl(2*(c//2),0,rb(c//2,0)),0)<=0.02 and yy(c,0,0,0)<=-(zc(c//2)+0.01)*rb(c//2,0)**2 and 0<p3(-be(c//2)*rb(c//2,1)**2+(yy(c,0,cn(c),0)-yy(c,1,0,0)),(yy(c,0,cn(c),1)-yy(c,1,0,1)),(yy(c,0,cn(c),2)-yy(c,1,0,2)),(yy(c,0,cn(c),3)-yy(c,1,0,3)),(yy(c,0,cn(c),4)-yy(c,1,0,4)),(yy(c,0,cn(c),5)-yy(c,1,0,5))) and 0<p3(yy(c,1,cn(c),0)+(4*pi*(2*lam()) if 0==3 else 4*pi if 0==5 else 0),yy(c,1,cn(c),1)+(4*pi*(2*lam()) if 1==3 else 4*pi if 1==5 else 0),yy(c,1,cn(c),2)+(4*pi*(2*lam()) if 2==3 else 4*pi if 2==5 else 0),yy(c,1,cn(c),3)+(4*pi*(2*lam()) if 3==3 else 4*pi if 3==5 else 0),yy(c,1,cn(c),4)+(4*pi*(2*lam()) if 4==3 else 4*pi if 4==5 else 0),yy(c,1,cn(c),5)+(4*pi*(2*lam()) if 5==3 else 4*pi if 5==5 else 0)) for c in range(6))
def nc(e:Nat,x:Real,y:Real) -> Real:
    return 4*pi*(y**2*max(abs(rl(e,x,y)),abs(rl(e,y,x)))**2)
def nrm(e:Nat,a:Real,b:Real) -> Real:
    return sum((b-a)/cn(6)*nc(e,gd(cn(6),n,a,b),gd(cn(6),n+1,a,b)) for n in range(cn(6)))
def dc(a:Real,x:Real,y:Real) -> Real:
    return 4*pi*(y**2*(max(y,0.000001)/max(1-y*rl(26,y,x),0.000001)*exp(-a*x**2)))
def dn(a:Real,b:Real) -> Real:
    return vol(a+b)*sum((real(6)-0)/cn(6)*dc(a*b/(a+b),gd(cn(6),n,0,6),gd(cn(6),n+1,0,6)) for n in range(cn(6)))
def den(e:Nat) -> Real:
    return sum(rc(e,i)*rc(e,j)*(rc(e,k)*rc(e,l))*dn(ra(e,i)+ra(e,j),ra(e,k)+ra(e,l)) for i in range(rn(e)) for j in range(rn(e)) for k in range(rn(e)) for l in range(rn(e)))
assert 0<cn(6) and 0<=lam() and rn(16)==0 and rn(22)==0 and all(0<=rc(26,n) and 0<ra(26,n) for n in range(rn(26))) and sum(rc(26,n)/(ra(26,n)*100) for n in range(rn(26)))<=0.9 and all(gd(cn(6),n+1,0,100)*rl(26,gd(cn(6),n+1,0,100),gd(cn(6),n,0,100))<=0.999999 for n in range(cn(6)))
assert all(i==1 or (0<rn(14+2*i) and all(0<rc(14+2*i,n) and 0<ra(14+2*i,n) for n in range(rn(14+2*i))) and nrm(14+2*i,rb(i,0),rb(i,2))<=1 and nrm(20+2*i,rb(i,0),rb(i,2))<=an(i) and 0<an(i) and lam()*den(14+2*i)<=1) for i in range(3))
def ks(k:Nat) -> Real:
    return ra(26,kg(k))-ka(k)/2
def sb(k:Nat,l:Nat) -> Real:
    return se(k,l)*(2*ks(k))/(se(k,l)+2*ks(k))
@table(nq(),18)
def wa(k:Nat,l:Nat) -> Real:
    return ka(k)+sb(k,l)
@table(nq(),18)
def wp(k:Nat,l:Nat) -> Real:
    return (ka(k)*kp(k)+sb(k,l)*sp(k,l))/(ka(k)+sb(k,l))
@table(nq(),18)
def ww(k:Nat,l:Nat) -> Real:
    return 2*kc(k)*sm(k,l)*vol(se(k,l)+2*ks(k))*exp(-(ka(k)*sb(k,l)/(ka(k)+sb(k,l)))*(sp(k,l)-kp(k))**2)
def gm(k:Nat) -> Real:
    return vol(4*ks(k))*sum(sm(k,l)*sm(k,m)*(exp(-(se(k,l)*se(k,m)/(se(k,l)+se(k,m)))*(sp(k,m)-sp(k,l))**2)*vol(se(k,l)+se(k,m))) for l in range(sn(k)) for m in range(sn(k)))
assert all(0<=kc(k) and 0<=ka(k) and 0<ks(k) and kg(k)<rn(26) and abs(kp(k))<=8 and all(0<se(k,l) and 0<wa(k,l) and abs(wp(k,l))<=8 for l in range(sn(k))) for k in range(nq())) and all(sum(kc(k)*exp(-2*ka(k)*max(0,max(gd(cn(6),n,-8,8)-kp(k),kp(k)-gd(cn(6),n+1,-8,8)))**2) if kg(k)==g else 0 for k in range(nq()))<=rc(26,g) for n in range(cn(6)) for g in range(rn(26))) and sum(sum(abs(ww(k,l))*exp(-wa(k,l)*50**2) for l in range(sn(k)))+kc(k)*exp(-(2*ka(k))*50**2) for k in range(nq()))+0.36<=2*kap() and lb()<=show(3.6+4/5.5-9*kap()-2*lam()-an(0)-an(2)-sum(kc(k)*gm(k) for k in range(nq()))/2)
def mk(j:Nat,a:Real,b:Real,c:Real,d:Real) -> Real:
    return a if j==0 else b if j==1 else c if j==2 else d
def sca(j:Nat,c:Real,x:Real) -> Real:
    return abs(c)*x if j==3 else c*x
def mu(j:Nat,a:Real,b:Real,c:Real,d:Real,e:Real,f:Real,g:Real,h:Real) -> Real:
    return a*e if j==0 else a*f+b*e if j==1 else a*g+c*e if j==2 else abs(a)*h+abs(e)*d+(abs(b)+abs(c)+d)*(abs(f)+abs(g)+h)
def low(a:Real,b:Real,c:Real,d:Real) -> Real:
    return a-(abs(b)+abs(c)+d)
def qt(j:Nat,z:Real,s:Real,h:Real,k:Real) -> Real:
    return z**2+s if j==0 else 2*z*h if j==1 else k if j==2 else h**2
def ge(a:Real,z:Real,s:Real) -> Real:
    return exp(-a*(z**2+s))
def gw(a:Real,z:Real,h:Real,k:Real) -> Real:
    return a*(abs(2*z*h)+abs(k)+h**2)
def gt(j:Nat,e:Real,d:Real,a:Real,z:Real,s:Real,h:Real,k:Real) -> Real:
    return (e if j==0 else -a*e*(2*z*h) if j==1 else -a*e*k if j==2 else e*(a*h**2+d**2/2+d**3*2/9)) if d<=1 else exp(-a*low(qt(0,z,s,h,k),qt(1,z,s,h,k),qt(2,z,s,h,k),qt(3,z,s,h,k))) if j==3 else 0
def cell(z:Real,s:Real,h:Real,k:Real) -> Real:
    @table(3,4)
    def Q(i:Nat,j:Nat) -> Real:
        return qt(j,z-zp(i),s,h,k)
    @table(3)
    def R(i:Nat) -> Real:
        return abs(Q(i,1))+abs(Q(i,2))+Q(i,3)
    def C(i:Nat,j:Nat) -> Real:
        return sca(j,1/sqrt(Q(i,0)),mk(j,1,-Q(i,1)/Q(i,0)/2,-Q(i,2)/Q(i,0)/2,Q(i,3)/Q(i,0)/2+(R(i)/Q(i,0))**2))
    def G0(j:Nat,a:Real,p:Real) -> Real:
        return gt(j,ge(a,z-p,s),gw(a,z-p,h,k),a,z-p,s,h,k)
    @table(fn())
    def E1(n:Nat) -> Real:
        return ge(fa(n),z-fp(n),s)
    @table(fn())
    def E2(n:Nat) -> Real:
        return gw(fa(n),z-fp(n),h,k)
    @table(fn(),4)
    def G(n:Nat,j:Nat) -> Real:
        return gt(j,E1(n),E2(n),fa(n),z-fp(n),s,h,k)
    @table(fn(),4)
    def H(n:Nat,j:Nat) -> Real:
        return sca(j,-2*fa(n)*fc(n),qt(j,z-fp(n),s,h,k))+(3*fc(n)-2*fa(n)*fd(n)*(z-fp(n)) if j==0 else -2*fa(n)*fd(n)*h if j==1 else 0)
    @table(4)
    def A(j:Nat) -> Real:
        return sum(sca(j,fc(n),G(n,j)) for n in range(fn()))
    @table(4)
    def B(j:Nat) -> Real:
        return sum(mu(j,fc(n)*(z-fp(n))+fd(n),fc(n)*h,0,0,G(n,0),G(n,1),G(n,2),G(n,3)) for n in range(fn()))
    @table(4)
    def V(j:Nat) -> Real:
        return sum(mu(j,H(n,0),H(n,1),H(n,2),H(n,3),G(n,0),G(n,1),G(n,2),G(n,3)) for n in range(fn()))
    @table(4)
    def W(j:Nat) -> Real:
        return mk(j,2*kap(),0,0,0)+sum(sum(sca(j,ww(n,l),G0(j,wa(n,l),wp(n,l))) for l in range(sn(n)))+sca(j,-kc(n),G0(j,2*ka(n),kp(n))) for n in range(nq()))
    @table(4)
    def AS(j:Nat) -> Real:
        return mu(j,A(0),A(1),A(2),A(3),s,0,k,0)
    def X(j:Nat) -> Real:
        return mu(j,AS(0),AS(1),AS(2),AS(3),A(0),A(1),A(2),A(3))+mu(j,B(0),B(1),B(2),B(3),B(0),B(1),B(2),B(3))
    def N(i:Nat,j:Nat) -> Real:
        return AS(j)+mu(j,B(0),B(1),B(2),B(3),z-zp(i),h,0,0)
    def U(e:Nat,i:Nat,j:Nat) -> Real:
        return sum(sca(j,rc(e,n),G0(j,ra(e,n),zp(i))) for n in range(rn(e)))
    def P(i:Nat,j:Nat) -> Real:
        return W(j)+sum(0 if n==i else sca(j,-2*zc(n),C(n,j)) for n in range(3))
    def O(i:Nat) -> Real:
        return min(1 if 0==i else Q(0,0)-2*R(0),min(1 if 1==i else Q(1,0)-2*R(1),1 if 2==i else Q(2,0)-2*R(2)))
    def I(e:Nat,i:Nat,j:Nat) -> Real:
        return P(i,j)+sca(j,-1,U(e,i,j))
    def J(a:Real,b:Real,c:Real,d:Real,e:Real,f:Real,g:Real,l:Real) -> Real:
        return min(low(a,b,c,d),low(mu(0,a,b,c,d,e,f,g,l)+sca(0,-1,X(0)),mu(1,a,b,c,d,e,f,g,l)+sca(1,-1,X(1)),mu(2,a,b,c,d,e,f,g,l)+sca(2,-1,X(2)),mu(3,a,b,c,d,e,f,g,l)+sca(3,-1,X(3))))
    def T(i:Nat) -> Real:
        return 1 if rb(i,2)**2<Q(i,0)-R(i) else min(min(O(i),1 if rb(i,1)**2<Q(i,0)-R(i) else low(I(2*i,i,0),I(2*i,i,1),I(2*i,i,2),I(2*i,i,3))),1 if Q(i,0)+R(i)<rb(i,1)**2 else min(J(U(7+(2*i+1),i,0),U(7+(2*i+1),i,1),U(7+(2*i+1),i,2),U(7+(2*i+1),i,3),I(2*i+1,i,0)+sca(0,-1,V(0)),I(2*i+1,i,1)+sca(1,-1,V(1)),I(2*i+1,i,2)+sca(2,-1,V(2)),I(2*i+1,i,3)+sca(3,-1,V(3))),1 if rb(i,1)**2<Q(i,0)-R(i) else be(i)*rb(i,1)+low(sca(0,-1,N(i,0)),sca(1,-1,N(i,1)),sca(2,-1,N(i,2)),sca(3,-1,N(i,3)))))
    return min(min(T(0),min(T(1),T(2))),1 if Q(0,0)+R(0)<rb(0,2)**2 or Q(1,0)+R(1)<rb(1,2)**2 or Q(2,0)+R(2)<rb(2,2)**2 or 3600<Q(1,0)-R(1) else min(min(O(3),low(P(3,0)+sca(0,-1,V(0))+sca(0,-1,X(0)),P(3,1)+sca(1,-1,V(1))+sca(1,-1,X(1)),P(3,2)+sca(2,-1,V(2))+sca(2,-1,X(2)),P(3,3)+sca(3,-1,V(3))+sca(3,-1,X(3)))),1 if Q(1,0)+R(1)<3600 else low(N(1,0),N(1,1),N(1,2),N(1,3))))
def quad(n:Nat,z:Real,r:Real,h:Real) -> Nat:
    return 1 if n==0 else 0 if 0<cell(z+h/2,(r**2+(r+h)**2)/2,h/2,((r+h)**2-r**2)/2) else 0 if quad(n-1,z,r,h/2)==0 and quad(n-1,z+h/2,r,h/2)==0 and quad(n-1,z,r+h/2,h/2)==0 and quad(n-1,z+h/2,r+h/2,h/2)==0 else 1
assert all(quad(21,real(i)/2-60,real(j)/2,0.5)==0 for i in range(240) for j in range(120))
assert all(rn(14+(2*i+1))==0 and rn(20+(2*i+1))==0 for i in range(3))
assert -32.67023<=lb() and ub()<=-29.6535
assert all(0<=fa(n) for n in range(fn()))
```

## Proof

Comments that start with `-->` or `/->` are Lean's own output: what is new in the first goal and its hypotheses before the next tactic, apart from very long entries. In them, … is a subterm that hasn't changed since that goal or hypothesis was last shown.

```lean
section
open MeasureTheory Real Set
noncomputable section
set_option maxHeartbeats 1000000
def ga (a:ℝ) (P x:Space) : ℝ := exp (-a*‖x-P‖^2)
def vo (a:ℝ) : ℝ := √(π/a)^3
def bo (x:ℝ) : ℝ := ∫ t in (0:ℝ)..1, exp (-x*t^2)
lemma ga_pos (a P x) : 0<ga a P x := exp_pos _
lemma vo_pos {a:ℝ} (h:0<a) : 0<vo a := by unfold vo; positivity
lemma ga_symm (a P x) : ga a P x=ga a x P := by simp [ga,norm_sub_rev]
lemma nsq (x:Space) : ‖x‖^2=x 0^2+x 1^2+x 2^2 := by
  simp [EuclideanSpace.norm_sq_eq,Fin.sum_univ_three]
def HI {X} [MeasureSpace X] (f:X→ℝ) (v:ℝ) : Prop := Integrable f ∧ ∫ x, f x=v
section
variable {X:Type} [MeasureSpace X] {f g:X→ℝ} {v w:ℝ}
lemma HI.pos (h:∫ x, f x=v) (p:0<v) : HI f v := ⟨.of_integral_ne_zero (by linarith),h⟩
lemma HI.cg (h:HI f v) (a:∀x,g x=f x) (b:w=v) : HI g w := by rwa [funext a,b]
lemma HI.mul (h:HI f v) (c:ℝ) : HI (fun x=>c*f x) (c*v) := ⟨h.1.const_mul c,by rw [integral_const_mul,h.2]⟩
lemma HI.add (h:HI f v) (k:HI g w) : HI (fun x=>f x+g x) (v+w) := ⟨h.1.add k.1,by rw [integral_add h.1 k.1,h.2,k.2]⟩
lemma HI.sub (h:HI f v) (k:HI g w) : HI (fun x=>f x-g x) (v-w) := ⟨h.1.sub k.1,by rw [integral_sub h.1 k.1,h.2,k.2]⟩
lemma HI.sum {ι} (s:Finset ι) {f:ι→X→ℝ} {v:ι→ℝ} (h:∀i∈s,HI (f i) (v i)) : HI (fun x=>∑i∈s,f i x) (∑i∈s,v i) := …  -- left out, as it's much like another proof
lemma HI.le (h:HI f v) (k:HI g w) (a:∀x,f x≤g x) : v≤w := h.2 ▸ k.2 ▸ integral_mono h.1 k.1 a
lemma HI.lea (h:HI f v) (k:HI g w) (a:∀ᵐ x,f x≤g x) : v≤w := h.2 ▸ k.2 ▸ integral_mono_ae h.1 k.1 a
lemma HI.nn (h:HI f v) (a:∀x,0≤f x) : 0≤v := h.2 ▸ integral_nonneg a
lemma hi (h:Integrable f) : HI f (∫ x,f x) := ⟨h,rfl⟩
end
lemma ga_int {a:ℝ} (h:0<a) (P) : HI (ga a P) (vo a) := by
  refine .pos ?_ (vo_pos h)
  unfold ga vo
  rw [integral_sub_right_eq_self (fun x:Space=>exp (-a*‖x‖^2)),GaussianFourier.integral_rexp_neg_mul_sq_norm h,sqrt_eq_rpow,←rpow_natCast,←rpow_mul (by positivity)]
  norm_num
def ct (a b:ℝ) (P Q:Space) : Space := (a/(a+b))•P+(b/(a+b))•Q
lemma ga_mul {a b:ℝ} (h:0<a+b) (P Q x) : ga a P x*ga b Q x=ga (a*b/(a+b)) P Q*ga (a+b) (ct a b P Q) x := by
  simp only [ga,←exp_add,nsq,ct]; congr 1; simp; field_simp; ring
lemma ga_ov {a b:ℝ} (h:0<a+b) (P Q) : HI (fun x=>ga a P x*ga b Q x) (ga (a*b/(a+b)) P Q*vo (a+b)) :=
  ((ga_int h _).mul _).cg (ga_mul h P Q) rfl
lemma bo_pos (x) : 0<bo x := intervalIntegral.intervalIntegral_pos_of_pos (Continuous.intervalIntegrable (by fun_prop) _ _) (fun _=>exp_pos _) one_pos
lemma bo_anti {x y} (h:x≤y) : bo y≤bo x := by
  apply intervalIntegral.integral_mono zero_le_one (Continuous.intervalIntegrable (by fun_prop) _ _) (Continuous.intervalIntegrable (by fun_prop) _ _)
  intro t; dsimp only; gcongr
lemma bo_sub {m:ℝ} (h:0< m) (D:ℝ) : ∫ t in Ioi (0:ℝ), √(m/(m+t^2))^3*exp (-(m*t^2/(m+t^2))*D)=√m*bo (m*D) := by
  have d (t:ℝ) : HasDerivAt (fun t=>t/√(m+t^2)) (m/√(m+t^2)^3) t := by
    have p:0< m+t^2 := by positivity
    refine ((hasDerivAt_id' t).div (((hasDerivAt_pow 2 t).const_add m).sqrt p.ne') (by positivity)).congr_deriv ?_
    --> ⊢ (1 * √(m + t ^ 2) - t * (↑2 * t ^ (2 - 1) / (2 * √(m + t ^ 2)))) / √(m + t ^ 2) ^ 2 = m / √(m + t ^ 2) ^ 3
    have := sq_sqrt p.le
    --> this : √(m + t ^ 2) ^ 2 = m + t ^ 2
    norm_num; field_simp; /-> ⊢ √(m + t ^ 2) ^ 2 - t ^ 2 = m -/ linarith
  have im : (fun t=>t/√(m+t^2)) '' Ioi 0=Ioo 0 1 := by
    ext u; constructor
    --> u : ℝ  ⊢ u ∈ (fun t => t / √(m + t ^ 2)) '' Ioi 0 → u ∈ Ioo 0 1
    · rintro ⟨t,(p:0<t),rfl⟩
      --> t : ℝ;  p : 0 < t  ⊢ (fun t => t / √(m + t ^ 2)) t ∈ Ioo 0 1
      exact ⟨by positivity,(div_lt_one (by positivity)).2 (lt_sqrt_of_sq_lt (by linarith))⟩
    --> u : ℝ  ⊢ u ∈ Ioo 0 1 → u ∈ (fun t => t / √(m + t ^ 2)) '' Ioi 0
    · rintro ⟨a,b⟩
      --> a : 0 < u;  b : u < 1
      have p:0<1-u^2 := by nlinarith
      refine ⟨u*√(m/(1-u^2)),mem_Ioi.2 (by positivity),?_⟩
      --> ⊢ (fun t => t / √(m + t ^ 2)) (u * √(m / (1 - u ^ 2))) = u
      have : m+(u*√(m/(1-u^2)))^2=m/(1-u^2) := by rw [mul_pow,sq_sqrt (by positivity)]; field_simp; /-> ⊢ 1 - u ^ 2 + u ^ 2 = 1 -/ ring
      dsimp only; rw [this]; /-> ⊢ u * √(m / (1 - u ^ 2)) / √(m / (1 - u ^ 2)) = u -/ field_simp
  rw [bo,intervalIntegral.integral_of_le zero_le_one,integral_Ioc_eq_integral_Ioo,←im,integral_image_eq_integral_abs_deriv_smul measurableSet_Ioi (fun t _=>(d t).hasDerivWithinAt) (strictMono_of_hasDerivAt_pos d fun t=>by positivity).injective.injOn,←integral_const_mul]
  --> ⊢ … = ∫ (a : ℝ) in Ioi 0, √m * |m / √(m + a ^ 2) ^ 3| • rexp (-(m * D) * (a / √(m + a ^ 2)) ^ 2)
  congr 1; ext t
  --> t : ℝ  ⊢ … = √m * |m / √(m + t ^ 2) ^ 3| • rexp (-(m * D) * (t / √(m + t ^ 2)) ^ 2)
  rw [abs_of_pos (by positivity),sqrt_div h.le,div_pow,div_pow,sq_sqrt (by positivity),pow_succ √m,sq_sqrt h.le,smul_eq_mul]; /-> ⊢ m * √m / √(m + t ^ 2) ^ 3 * … = √m * (m / √(m + t ^ 2) ^ 3 * rexp (-(m * D) * (t ^ 2 / (m + t ^ 2)))) -/ ring_nf
lemma coul {X:Type} [MeasureSpace X] [SFinite (volume:Measure X)] {ρ r:X→ℝ} (a:Measurable ρ) (b:Measurable r) (c:∀x,0≤ρ x) (d:∀ᵐ x,0<r x) {N m D:ℝ} (hN:0<N) (hm:0< m)
    (h:∀t:ℝ,HI (fun x=>ρ x*exp (-t^2*r x^2)) (N*(√(m/(m+t^2))^3*exp (-(m*t^2/(m+t^2))*D)))) : HI (fun x=>ρ x/r x) (2/√π*N*√m*bo (m*D)) := by
  have bp := bo_pos (m*D)
  --> bp : 0 < bo (m * D)
  have e : ∫ t in Ioi (0:ℝ),∫ x,ρ x*exp (-t^2*r x^2)=N*(√m*bo (m*D)) := by
    simp_rw [fun t=>(h t).2]; /-> ⊢ ∫ (t : ℝ) in Ioi 0, N * (√(m / (m + t ^ 2)) ^ 3 * rexp (-(m * t ^ 2 / (m + t ^ 2)) * D)) = N * (√m * bo (m * D)) -/ rw [integral_const_mul,bo_sub hm]
  have I : Integrable (Function.uncurry fun (t:ℝ) x=>ρ x*exp (-t^2*r x^2)) ((volume.restrict (Ioi 0)).prod volume) := by
    refine (integrable_prod_iff (Measurable.aestronglyMeasurable (by unfold Function.uncurry; fun_prop))).2 ⟨.of_forall fun t=>(h t).1,.of_integral_ne_zero ?_⟩
    --> ⊢ ∫ (a : ℝ) in Ioi 0, ∫ (y : X), ‖Function.uncurry (fun t x => ρ x * rexp (-t ^ 2 * r x ^ 2)) (a, y)‖ ≠ 0
    simp only [Function.uncurry,norm_mul,Real.norm_eq_abs,abs_exp,abs_of_nonneg (c _),e]; /-> ⊢ N * (√m * bo (m * D)) ≠ 0 -/ positivity
  rw [integral_integral_swap I,integral_congr_ae (g:=fun x=>√π/2*(ρ x/r x)),integral_const_mul] at e
  --> e : √π / 2 * ∫ (a : X), ρ a / r a = N * (√m * bo (m * D))
  · refine .pos ?_ (by positivity)
    --> ⊢ ∫ (x : X), ρ x / r x = 2 / √π * N * √m * bo (m * D)
    field_simp; /-> ⊢ (∫ (x : X), ρ x / r x) * √π = 2 * N * √m * bo (m * D) -/ linarith
  --> e : ∫ (y : X), ∫ (x : ℝ) in Ioi 0, ρ y * rexp (-x ^ 2 * r y ^ 2) = N * (√m * bo (m * D))
  --> ⊢ (fun y => ∫ (x : ℝ) in Ioi 0, ρ y * rexp (-x ^ 2 * r y ^ 2)) =ᵐ[volume] fun x => √π / 2 * (ρ x / r x)
  filter_upwards [d] with x p
  --> x : X;  p : 0 < r x  ⊢ ∫ (x_1 : ℝ) in Ioi 0, ρ x * rexp (-x_1 ^ 2 * r x ^ 2) = √π / 2 * (ρ x / r x)
  simp_rw [show ∀t:ℝ,-t^2*r x^2= -(r x^2)*t^2 from fun t=>by ring]
  --> ⊢ ∫ (x_1 : ℝ) in Ioi 0, ρ x * rexp (-r x ^ 2 * x_1 ^ 2) = √π / 2 * (ρ x / r x)
  rw [integral_const_mul,integral_gaussian_Ioi,sqrt_div pi_pos.le,sqrt_sq p.le]; /-> ⊢ ρ x * (√π / r x / 2) = √π / 2 * (ρ x / r x) -/ ring
lemma ga_nuc {a:ℝ} (h:0<a) (P C) : HI (fun x=>ga a P x/‖x-C‖) (2/√π*vo a*√a*bo (a*‖C-P‖^2)) := by
  refine coul (by unfold ga; fun_prop) (by fun_prop) (fun x=>(ga_pos ..).le) ?_ (vo_pos h) h fun t=>(ga_ov (a:=a) (b:=t^2) (by positivity) P C).cg (fun _=>rfl) ?_
  --> ⊢ ∀ᵐ (x : Space), 0 < ‖x - C‖
  · filter_upwards [volume.ae_ne C] with x p; /-> x : Space;  p : x ≠ C -/ simpa [sub_eq_zero]
  --> t : ℝ
  --> ⊢ vo a * (√(a / (a + t ^ 2)) ^ 3 * rexp (-(a * t ^ 2 / (a + t ^ 2)) * ‖C - P‖ ^ 2)) = ga (a * t ^ 2 / (a + t ^ 2)) P C * vo (a + t ^ 2)
  rw [←mul_assoc,mul_comm]; congr 1
  --> ⊢ vo a * √(a / (a + t ^ 2)) ^ 3 = vo (a + t ^ 2)
  unfold vo; rw [←mul_pow,←sqrt_mul (by positivity)]; congr 2; /-> ⊢ π / a * (a / (a + t ^ 2)) = π / (a + t ^ 2) -/ field_simp
lemma ga_eri {a b:ℝ} (h:0<a) (k:0<b) (P Q) : HI (fun x:Space×Space=>ga a P x.1*ga b Q x.2/‖x.1-x.2‖) (2/√π*(vo a*vo b)*√(a*b/(a+b))*bo (a*b/(a+b)*‖Q-P‖^2)) := by
  refine coul (by unfold ga; fun_prop) (by fun_prop) (fun x=>by unfold ga; positivity) ?_ (mul_pos (vo_pos h) (vo_pos k)) (by positivity) fun t=>?_
  --> ⊢ ∀ᵐ (x : Space × Space), 0 < ‖x.1 - x.2‖
  · refine (Measure.ae_prod_iff_ae_ae (measurableSet_lt (by fun_prop) (by fun_prop))).2 (.of_forall fun x=>?_)
    --> x : Space  ⊢ ∀ᵐ (y : Space), 0 < ‖(x, y).1 - (x, y).2‖
    filter_upwards [volume.ae_ne x] with y p; /-> y : Space;  p : y ≠ x  ⊢ 0 < ‖x - y‖ -/ simpa [sub_eq_zero] using p.symm
  --> t : ℝ
  --> ⊢ HI (fun x => ga a P x.1 * ga b Q x.2 * rexp (-t ^ 2 * ‖x.1 - x.2‖ ^ 2)) (vo a * vo b * (√(a * b / (a + b) / (a * b / (a + b) + t ^ 2)) ^ 3 * rexp (-(a * b / (a + b) * t ^ 2 / (a * b / (a + b) + t ^ 2)) * ‖Q - P‖ ^ 2)))
  have I : Integrable fun x:Space×Space=>ga a P x.1*ga b Q x.2*exp (-t^2*‖x.1-x.2‖^2) :=
    ((ga_int h P).1.mul_prod (ga_int k Q).1).mul_bdd (c:=1) (Continuous.aestronglyMeasurable (by fun_prop)) (.of_forall fun x=>by simp; /-> x : Space × Space  ⊢ 0 ≤ t ^ 2 * ‖x.1 - x.2‖ ^ 2 -/ positivity)
  refine ⟨I,(integral_prod _ I).trans ?_⟩
  --> ⊢ ∫ (x : Space) (y : Space), ga a P (x, y).1 * ga b Q (x, y).2 * rexp (-t ^ 2 * ‖(x, y).1 - (x, y).2‖ ^ 2) = vo a * vo b * …
  have e (x y:Space) : exp (-t^2*‖x-y‖^2)=ga (t^2) x y := ga_symm ..
  simp only [e,mul_assoc,integral_const_mul,fun x=>(ga_ov (a:=b) (b:=t^2) (by positivity) Q x).2]
  --> ⊢ ∫ (x : Space), ga a P x * (ga (b * t ^ 2 / (b + t ^ 2)) Q x * vo (b + t ^ 2)) = vo a * (vo b * …)
  simp only [←mul_assoc,integral_mul_const]
  --> ⊢ (∫ (a_1 : Space), ga a P a_1 * ga (b * t ^ 2 / (b + t ^ 2)) Q a_1) * vo (b + t ^ 2) = vo a * vo b * … * …
  rw [(ga_ov (by positivity) P Q).2,mul_assoc,mul_comm]; congr 1
  --> ⊢ vo (a + b * t ^ 2 / (b + t ^ 2)) * vo (b + t ^ 2) = …
  · simp only [vo,←mul_pow]; rw [←sqrt_mul (by positivity),←sqrt_mul (by positivity),←sqrt_mul (by positivity)]; congr 2; field_simp; /-> ⊢ a * b + t ^ 2 * (a + b) = a * (b + t ^ 2) + b * t ^ 2 -/ ring
  --> ⊢ ga (a * (b * t ^ 2 / (b + t ^ 2)) / (a + b * t ^ 2 / (b + t ^ 2))) P Q = …
  · unfold ga; congr 3; field_simp; /-> ⊢ t ^ 2 * (a * b + t ^ 2 * (a + b)) = t ^ 2 * (a * (b + t ^ 2) + b * t ^ 2) -/ ring
abbrev Cf := Fin 9→Space
open Function in
lemma swap_mp (i:Fin 9) : MeasurePreserving (fun q:Cf×Space=>(update q.1 i q.2,q.1 i)) := …  -- left out, as it's proved elsewhere
open Function
lemma slice {F:Cf→ℝ} {ρ:Space→ℝ} {v w} (h:HI F v) (k:HI ρ w) (i) : HI (fun x:Cf=>(∫ y,F (update x i y))*ρ (x i)) (v*w) := by
  have I : Integrable (fun q:Cf×Space=>F q.1*ρ q.2) := h.1.mul_prod k.1
  have J := (swap_mp i).integrable_comp_of_integrable I
  --> J : Integrable ((fun q => F q.1 * ρ q.2) ∘ fun q => (update q.1 i q.2, q.1 i)) volume
  simp_rw [←integral_mul_const]
  --> ⊢ HI (fun x => ∫ (a : Space), F (update x i a) * ρ (x i)) (v * w)
  refine ⟨J.integral_prod_left,(integral_prod _ J).symm.trans ?_⟩
  --> ⊢ ∫ (z : Cf × Space), ((fun q => F q.1 * ρ q.2) ∘ fun q => (update q.1 i q.2, q.1 i)) z ∂volume.prod volume = v * w
  have := integral_map (μ:=volume) (swap_mp i).measurable.aemeasurable (f:=fun q:Cf×Space=>F q.1*ρ q.2) (by rw [(swap_mp i).map_eq]; /-> ⊢ AEStronglyMeasurable (fun q => F q.1 * ρ q.2) volume -/ exact I.1)
  --> this : ∫ (y : (Fin 9 → Space) × Space), F y.1 * ρ y.2 ∂Measure.map (fun q => (update q.1 i q.2, q.1 i)) volume = ∫ (x : Cf × Space), F (update x.1 i x.2, x.1 i).1 * ρ (update x.1 i x.2, x.1 i).2
  rw [(swap_mp i).map_eq] at this
  --> this : ∫ (y : (Fin 9 → Space) × Space), F y.1 * ρ y.2 ∂volume = …
  rw [←h.2,←k.2,←integral_prod_mul]; /-> ⊢ … = ∫ (z : Cf × Space), F z.1 * ρ z.2 ∂volume.prod volume -/ exact this.symm
lemma slice_nn {F:Cf→ℝ} {v} (h:HI F v) (i) (k:∀x,0≤∫ y,F (update x i y)) : 0≤v :=
  nonneg_of_mul_nonneg_left ((slice h (ga_int one_pos 0) i).nn fun x=>mul_nonneg (k x) (ga_pos ..).le) (vo_pos one_pos)
lemma slice_eq {F G:Cf→ℝ} (h:Integrable F) (g:Integrable G) (i) (k:∀x,∫ y,F (update x i y)=∫ y,G (update x i y)) : ∫ x,F x=∫ x,G x := by
  apply mul_right_cancel₀ (vo_pos one_pos).ne'
  rw [←(slice (hi h) (ga_int one_pos 0) i).2,←(slice (hi g) (ga_int one_pos 0) i).2]; simp only [k]
lemma slice2 {F:Cf→ℝ} {v} (h:HI F v) {i j} (n:i≠j) (k:∀x,0≤∫ z,∫ y,F (update (update x j z) i y)) : 0≤v := by
  refine nonneg_of_mul_nonneg_left (slice_nn (slice h (ga_int one_pos 0) i) j fun x=>?_) (vo_pos one_pos)
  --> x : Fin 9 → Space
  --> ⊢ 0 ≤ ∫ (y : Space), (∫ (y_1 : Space), F (update (update x j y) i y_1)) * ga 1 0 (update x j y i)
  simp only [update_of_ne n,integral_mul_const]; /-> ⊢ 0 ≤ (∫ (a : Space) (y : Space), F (update (update x j a) i y)) * ga 1 0 (x i) -/ exact mul_nonneg (k x) (ga_pos ..).le
lemma prod0 {ι:Type} [Fintype ι] {f:ι→Space→ℝ} {v:ι→ℝ} (h:∀i,HI (f i) (v i)) : HI (fun x:ι→Space=>∏i,f i (x i)) (∏i,v i) := …  -- left out, as it's much like another proof
lemma HI.pr {X Y:Type} [MeasureSpace X] [MeasureSpace Y] [SFinite (volume:Measure X)] [SFinite (volume:Measure Y)] {f:X→ℝ} {g:Y→ℝ} {v w} (h:HI f v) (k:HI g w) : HI (fun q:X×Y=>f q.1*g q.2) (v*w) :=
  ⟨h.1.mul_prod k.1,by rw [←h.2,←k.2]; exact integral_prod_mul f g⟩
lemma HI.mp {X Y:Type} [MeasureSpace X] [MeasureSpace Y] {f:Y→ℝ} {v} (h:HI f v) {e:X≃ᵐY} (k:MeasurePreserving e) : HI (fun x=>f (e x)) v :=
  ⟨k.integrable_comp_of_integrable h.1,(k.integral_comp' f).trans h.2⟩
lemma prodS {f:Fin 9→Space→ℝ} {v:Fin 9→ℝ} (h:∀i,HI (f i) (v i)) {n} (e:Fin n→Fin 9) (he:Injective e) {W:(Fin n→Space)→ℝ} {w} (k:HI W w) (s:Finset (Fin 9)) (hs:∀i,i∈s↔∀a,e a≠i) :
    HI (fun x:Cf=>W (fun a=>x (e a))*∏i∈s,f i (x i)) (w*∏i∈s,v i) := by
  let E : Fin n⊕s≃Fin 9 := .ofBijective (Sum.elim e Subtype.val) ⟨he.sumElim Subtype.val_injective fun a b=>(hs _).1 b.2 a,fun i=>by
    --> i : Fin 9  ⊢ ∃ a, Sum.elim e Subtype.val a = i
    by_cases c:i∈s
    --> c : i ∈ s
    · exact ⟨.inr ⟨i,c⟩,rfl⟩
    --> c : i ∉ s
    · simp [hs] at c; /-> c : ∃ x, e x = i -/ exact ⟨.inl c.choose,c.choose_spec⟩⟩
  refine (((k.pr (prod0 fun i:s=>h i)).mp (volume_measurePreserving_sumPiEquivProdPi fun _:Fin n⊕s=>Space)).mp (volume_measurePreserving_piCongrLeft (fun _=>Space) E).symm).cg (fun x=>?_) ?_
  --> x : Fin 9 → Space
  --> ⊢ … = W ((MeasurableEquiv.sumPiEquivProdPi fun x => Space) ((MeasurableEquiv.piCongrLeft (fun x => Space) E).symm x)).1 * ∏ i, f (↑i) (((MeasurableEquiv.sumPiEquivProdPi fun x => Space) ((MeasurableEquiv.piCongrLeft (fun x => Space) E).symm x)).2 i)
  all_goals rw [←Finset.prod_coe_sort s]
  --> ⊢ (W fun a => x (e a)) * ∏ i, f (↑i) (x ↑i) = …
  rfl
lemma prod1 {f:Fin 9→Space→ℝ} {v:Fin 9→ℝ} (h:∀i,HI (f i) (v i)) (i) {W:Space→ℝ} {w} (k:HI W w) : HI (fun x:Cf=>W (x i)*∏l∈Finset.univ.erase i,f l (x l)) (w*∏l∈Finset.univ.erase i,v l) :=
  prodS h (fun _:Fin 1=>i) (injective_of_subsingleton _) (k.mp (volume_preserving_funUnique (Fin 1) Space)) _ (by simp [eq_comm])
lemma prod2 {f:Fin 9→Space→ℝ} {v:Fin 9→ℝ} (h:∀i,HI (f i) (v i)) {i j} (n:i≠j) {W:Space×Space→ℝ} {w} (k:HI W w) : HI (fun x:Cf=>W (x i,x j)*∏l∈(Finset.univ.erase i).erase j,f l (x l)) (w*∏l∈(Finset.univ.erase i).erase j,v l) :=
  prodS h ![i,j] (by simp [Injective,Fin.forall_fin_two,n,n.symm]) (k.mp (volume_preserving_finTwoArrow Space)) _ (by simp [Fin.forall_fin_two]; /-> ⊢ ∀ (i_1 : Fin 9), ¬i_1 = j ∧ ¬i_1 = i ↔ ¬i = i_1 ∧ ¬j = i_1 -/ grind)
lemma pr1 (f:Fin 9→ℝ) (i) : ∏l,f l=f i*∏l∈Finset.univ.erase i,f l := (Finset.mul_prod_erase _ _ (by simp)).symm
lemma pr2 (f:Fin 9→ℝ) {i j} (n:i≠j) : ∏l,f l=f i*f j*∏l∈(Finset.univ.erase i).erase j,f l := by
  rw [mul_assoc,Finset.mul_prod_erase _ _ (by simp [n.symm]),pr1 f i]
lemma dom {W F:Cf→ℝ} (h:Integrable fun x=>W x*∏l,ga 1 0 (x l)) (c:Continuous F) (s:HasCompactSupport F) : Integrable fun x=>W x*F x := by
  have p (x:Cf) : ∏l,ga 1 0 (x l)≠0 := (Finset.prod_pos fun _ _=>ga_pos ..).ne'
  have C : Continuous fun x=>F x*(∏l,ga 1 0 (x l))⁻¹ := c.mul (Continuous.inv₀ (by unfold ga; fun_prop) p)
  obtain ⟨B,b⟩ := C.bounded_above_of_compact_support s.mul_right
  --> B : ℝ;  b : ∀ (x : Cf), ‖F x * (∏ l, ga 1 0 (x l))⁻¹‖ ≤ B
  refine (h.mul_bdd C.aestronglyMeasurable (.of_forall b)).congr (.of_forall fun x=>?_)
  --> x : Cf
  --> ⊢ (fun x => (W x * ∏ l, ga 1 0 (x l)) * (F x * (∏ l, ga 1 0 (x l))⁻¹)) x = (fun x => W x * F x) x
  have := p x; dsimp only; /-> this : ∏ l, ga 1 0 (x l) ≠ 0  ⊢ (W x * ∏ l, ga 1 0 (x l)) * (F x * (∏ l, ga 1 0 (x l))⁻¹) = W x * F x -/ field_simp
lemma int_en {F:Cf→ℝ} (c:Continuous F) (s:HasCompactSupport F) (i C) : Integrable fun x:Cf=>1/‖x i-C‖*F x := by
  refine dom ((prod1 (fun _=>ga_int one_pos 0) i (ga_nuc one_pos 0 C)).cg (fun x=>?_) rfl).1 c s
  --> x : Cf
  --> ⊢ 1 / ‖x i - C‖ * ∏ l, ga 1 0 (x l) = ga 1 0 (x i) / ‖x i - C‖ * ∏ l ∈ Finset.univ.erase i, ga 1 0 (x l)
  rw [pr1 _ i]; /-> ⊢ 1 / ‖x i - C‖ * (ga 1 0 (x i) * …) = ga 1 0 (x i) / ‖x i - C‖ * ∏ l ∈ Finset.univ.erase i, ga 1 0 (x l) -/ ring
lemma int_ee {F:Cf→ℝ} (c:Continuous F) (s:HasCompactSupport F) {i j} (n:i≠j) : Integrable fun x:Cf=>1/‖x i-x j‖*F x := by
  refine dom ((prod2 (fun _=>ga_int one_pos 0) n (ga_eri one_pos one_pos 0 0)).cg (fun x=>?_) rfl).1 c s
  --> x : Cf
  --> ⊢ 1 / ‖x i - x j‖ * ∏ l, ga 1 0 (x l) = ga 1 0 (x i, x j).1 * ga 1 0 (x i, x j).2 / ‖(x i, x j).1 - (x i, x j).2‖ * ∏ l ∈ (Finset.univ.erase i).erase j, ga 1 0 (x l)
  rw [pr2 _ n]; /-> ⊢ 1 / ‖x i - x j‖ * (ga 1 0 (x i) * ga 1 0 (x j) * …) = ga 1 0 (x i, x j).1 * ga 1 0 (x i, x j).2 / ‖(x i, x j).1 - (x i, x j).2‖ * ∏ l ∈ (Finset.univ.erase i).erase j, ga 1 0 (x l) -/ ring
def pd (u:Space→ℝ) (k:Fin 3) (x:Space) : ℝ := fderiv ℝ u x (EuclideanSpace.single k 1)
def gr (u:Space→ℝ) (x:Space) : ℝ := pd u 0 x^2+pd u 1 x^2+pd u 2 x^2
def ax (p:ℝ) : Space := !₂[0,0,p]
lemma axn (x:Space) (p) : ‖x-ax p‖^2=(x 2-p)^2+(x 0^2+x 1^2) := by rw [nsq]; simp [ax]; ring
lemma axx (q p) : ‖ax q-ax p‖^2=(q-p)^2 := by rw [axn]; simp [ax]
lemma axa (q p) : ‖ax q-ax p‖=|q-p| := by rw [←sqrt_sq_eq_abs,←axx,sqrt_sq (norm_nonneg _)]

end
end
section
open MeasureTheory Real Set
noncomputable section
set_option maxHeartbeats 1000000
macro "ii" : tactic => `(tactic| exact Continuous.intervalIntegrable (by fun_prop) _ _)
@[fun_prop] lemma cpi {X:Type} [TopologicalSpace X] {f:X→ℝ→ℝ} (h:Continuous fun q:X×ℝ=>f q.1 q.2) (a b:ℝ) : Continuous fun x=>∫ t in a..b,f x t :=
  intervalIntegral.continuous_parametric_intervalIntegral_of_continuous' h a b
def om (q:ℝ×ℝ) : Space := (sin q.1*cos q.2)•EuclideanSpace.single 0 1+(sin q.1*sin q.2)•EuclideanSpace.single 1 1+cos q.1•EuclideanSpace.single 2 1
@[fun_prop] lemma om_c : Continuous om := by unfold om; fun_prop
lemma om_n (q) : ‖om q‖=1 := by
  rw [←sq_eq_sq₀ (norm_nonneg _) zero_le_one,nsq]; simp [om,mul_pow,cos_sq']; /-> ⊢ sin q.1 ^ 2 * (1 - sin q.2 ^ 2) + sin q.1 ^ 2 * sin q.2 ^ 2 + (1 - sin q.1 ^ 2) = 1 -/ ring
def nu : Measure (ℝ×ℝ) := ((volume.restrict (Ioo 0 π)).prod (volume.restrict (Ioo (-π) π))).withDensity fun q=>.ofReal (sin q.1)
instance : IsFiniteMeasure nu := isFiniteMeasure_withDensity_ofReal (.of_bounded (C:=1) (.of_forall fun q=>abs_sin_le_one _))
def CS {X:Type} [TopologicalSpace X] [MeasurableSpace X] (μ:Measure X) : Prop := ∃K,IsCompact K∧∀ᵐ x∂μ,x∈K
lemma CS.pr {X Y:Type} [TopologicalSpace X] [MeasurableSpace X] [TopologicalSpace Y] [MeasurableSpace Y] {μ:Measure X} {ν:Measure Y} [SFinite ν] (h:CS μ) (k:CS ν) : CS (μ.prod ν) := by
  obtain ⟨K,a,b⟩:=h; obtain ⟨L,c,d⟩:=k
  --> K : Set X;  a : IsCompact K;  b : ∀ᵐ (x : X) ∂μ, x ∈ K;  L : Set Y;  c : IsCompact L
  --> d : ∀ᵐ (x : Y) ∂ν, x ∈ L
  exact ⟨_,a.prod c,(Measure.quasiMeasurePreserving_fst.ae b).and (Measure.quasiMeasurePreserving_snd.ae d)⟩
lemma csc (a b:ℝ) : CS (volume.restrict (Ioc a b)) := ⟨Icc a b,isCompact_Icc,(ae_restrict_mem measurableSet_Ioc).mono fun _ h=>Ioc_subset_Icc_self h⟩
lemma cso (a b:ℝ) : CS (volume.restrict (Ioo a b)) := by rw [restrict_Ioo_eq_restrict_Ioc]; /-> ⊢ CS (volume.restrict (Ioc a b)) -/ exact csc a b
lemma csn : CS nu := by
  obtain ⟨K,a,b⟩ := (cso 0 π).pr (cso (-π) π)
  --> K : Set (ℝ × ℝ);  a : IsCompact K
  --> b : ∀ᵐ (x : ℝ × ℝ) ∂(volume.restrict (Ioo 0 π)).prod (volume.restrict (Ioo (-π) π)), x ∈ K
  exact ⟨K,a,(withDensity_absolutelyContinuous _ _).ae_le b⟩
section
variable {X:Type} [MetricSpace X] [MeasurableSpace X] [BorelSpace X] {μ:Measure X} [IsFiniteMeasure μ]
lemma CS.i (h:CS μ) {f:X→ℝ} (c:Continuous f) : Integrable f μ := by
  obtain ⟨K,a,b⟩:=h
  --> K : Set X;  a : IsCompact K;  b : ∀ᵐ (x : X) ∂μ, x ∈ K
  rw [←Measure.restrict_eq_self_of_ae_mem b]; /-> ⊢ Integrable f (μ.restrict K) -/ exact c.continuousOn.integrableOn_compact a
lemma CS.d (h:CS μ) {f g:ℝ→ X→ℝ} (c:Continuous fun q:ℝ×X=>f q.1 q.2) (e:Continuous fun q:ℝ×X=>g q.1 q.2) (d:∀r x,HasDerivAt (f · x) (g r x) r) (r) : HasDerivAt (fun r=>∫ x,f r x∂μ) (∫ x,g r x∂μ) r := by
  have ⟨K,a,b⟩:=h
  --> K : Set X;  a : IsCompact K;  b : ∀ᵐ (x : X) ∂μ, x ∈ K
  obtain ⟨B,hB⟩ := ((isCompact_closedBall r 1).prod a).exists_bound_of_continuousOn e.continuousOn
  --> B : ℝ;  hB : ∀ x ∈ Metric.closedBall r 1 ×ˢ K, ‖g x.1 x.2‖ ≤ B
  exact (hasDerivAt_integral_of_dominated_loc_of_deriv_le (F:=f) (F':=g) (bound:=fun _=>B) (Metric.closedBall_mem_nhds r one_pos) (.of_forall fun r=>(h.i (c.comp (.prodMk_right r))).1) (h.i (c.comp (.prodMk_right r))) (h.i (e.comp (.prodMk_right r))).1 (b.mono fun x p t q=>hB (t,x) ⟨q,p⟩) (integrable_const _) (.of_forall fun x t _=>d t x)).2
end
macro "ni" : tactic => `(tactic| exact csn.i (by fun_prop))
@[fun_prop] lemma cpn {f:ℝ→ℝ×ℝ→ℝ} (h:Continuous fun q:ℝ×ℝ×ℝ=>f q.1 q.2) : Continuous fun x=>∫ t,f x t∂nu := by
  obtain ⟨K,a,b⟩:=csn
  --> K : Set (ℝ × ℝ);  a : IsCompact K;  b : ∀ᵐ (x : ℝ × ℝ) ∂nu, x ∈ K
  rw [←Measure.restrict_eq_self_of_ae_mem b]; /-> ⊢ Continuous fun x => ∫ (t : ℝ × ℝ) in K, f x t ∂nu -/ exact continuous_parametric_integral_of_continuous h a
lemma nu_eq {f:ℝ×ℝ→ℝ} (c:Continuous f) : ∫ q,f q∂nu=∫ t in 0..π,sin t*∫ p in -π..π,f (t,p) := by
  rw [nu,integral_withDensity_eq_integral_toReal_smul (by fun_prop) (by simp)]
  --> ⊢ ∫ (x : ℝ × ℝ), (ENNReal.ofReal (sin x.1)).toReal • f x ∂(volume.restrict (Ioo 0 π)).prod (volume.restrict (Ioo (-π) π)) = …
  simp only [ENNReal.toReal_ofReal',smul_eq_mul,intervalIntegral.integral_of_le pi_pos.le,intervalIntegral.integral_of_le (neg_le_self pi_pos.le),integral_Ioc_eq_integral_Ioo]
  --> ⊢ ∫ (x : ℝ × ℝ), max (sin x.1) 0 * f x ∂… = ∫ (t : ℝ) in Ioo 0 π, sin t * ∫ (p : ℝ) in Ioo (-π) π, f (t, p) ∂volume ∂volume
  rw [integral_prod _ (((cso _ _).pr (cso _ _)).i (by fun_prop))]
  --> ⊢ ∫ (x : ℝ) in Ioo 0 π, ∫ (y : ℝ) in Ioo (-π) π, max (sin (x, y).1) 0 * f (x, y) = …
  refine setIntegral_congr_fun measurableSet_Ioo fun t h=>?_
  --> t : ℝ;  h : t ∈ Ioo 0 π
  --> ⊢ ∫ (y : ℝ) in Ioo (-π) π, max (sin (t, y).1) 0 * f (t, y) = sin t * ∫ (p : ℝ) in Ioo (-π) π, f (t, p) ∂volume
  simp only [integral_const_mul,max_eq_left (sin_pos_of_mem_Ioo h).le]
lemma nu_c (c:ℝ) : ∫ _,c∂nu=4*π*c := by rw [nu_eq continuous_const]; simp; /-> ⊢ (1 + 1) * ((π + π) * c) = 4 * π * c -/ ring
lemma nu_sw {f:ℝ→ℝ×ℝ→ℝ} (h:Continuous fun q:ℝ×ℝ×ℝ=>f q.1 q.2) {a b} (l:a≤ b) : ∫ r in a..b,∫ q,f r q∂nu=∫ q,(∫ r in a..b,f r q)∂nu := by
  simp only [intervalIntegral.integral_of_le l]; /-> ⊢ ∫ (r : ℝ) in Ioc a b, ∫ (q : ℝ × ℝ), f r q ∂nu ∂volume = ∫ (q : ℝ × ℝ), ∫ (r : ℝ) in Ioc a b, f r q ∂volume ∂nu -/ exact integral_integral_swap (((csc a b).pr csn).i h)
lemma pol (f:ℝ→ℝ→ ENNReal) (h:Measurable fun q:ℝ×ℝ=>f q.1 q.2) : ∫⁻ x,∫⁻ y,f x y=∫⁻ r in Ioi 0,∫⁻ t in Ioo (-π) π,.ofReal r*f (r*cos t) (r*sin t) := by
  have := lintegral_comp_polarCoord_symm fun q=>f q.1 q.2
  simp only [polarCoord_target,polarCoord_symm_apply,smul_eq_mul] at this
  rw [Measure.volume_eq_prod,←Measure.prod_restrict,lintegral_prod _ h.aemeasurable,lintegral_prod] at this
  · exact this.symm
  exact (Measurable.mul (by fun_prop) (h.comp (f:=fun q:ℝ×ℝ=>(q.1*cos q.2,q.1*sin q.2)) (by fun_prop))).aemeasurable
lemma sphL (F:Space→ ENNReal) (h:Measurable F) : ∫⁻ x,F x=∫⁻ r in Ioi (0:ℝ),.ofReal (r^2)*∫⁻ q,F (r•om q)∂nu := by
  let v (x y z:ℝ) : Space := x•EuclideanSpace.single 0 1+y•EuclideanSpace.single 1 1+z•EuclideanSpace.single 2 1
  have m : MeasurePreserving fun x:Space=>(x 2,x 0,x 1) := (((MeasurePreserving.id volume).prod (volume_preserving_finTwoArrow ℝ)).comp (volume_preserving_piFinSuccAbove (fun _:Fin 3=>ℝ) 2)).comp (PiLp.volume_preserving_ofLp _)
  have a := m.lintegral_comp (f:=fun q=>F (v q.2.1 q.2.2 q.1)) (by fun_prop)
  --> a : ∫⁻ (a : Space), F (v (a.ofLp 2, a.ofLp 0, a.ofLp 1).2.1 (a.ofLp 2, a.ofLp 0, a.ofLp 1).2.2 (a.ofLp 2, a.ofLp 0, a.ofLp 1).1) ∂volume = ∫⁻ (b : (fun x => ℝ) 2 × (fun x => ℝ) 0 × (fun x => ℝ) 1), F (v b.2.1 b.2.2 b.1) ∂volume
  have e (x:Space) : v (x 0) (x 1) (x 2)=x := by ext i; /-> i : Fin 3  ⊢ (v (x.ofLp 0) (x.ofLp 1) (x.ofLp 2)).ofLp i = x.ofLp i -/ fin_cases i <;> simp [v]
  simp only [e] at a
  --> a : ∫⁻ (a : Space), F a ∂volume = ∫⁻ (b : ℝ × ℝ × ℝ), F (v b.2.1 b.2.2 b.1) ∂volume
  rw [a,Measure.volume_eq_prod,lintegral_prod _ (by fun_prop)]
  --> ⊢ ∫⁻ (x : ℝ) (y : ℝ × ℝ), F (v (x, y).2.1 (x, y).2.2 (x, y).1) = …
  have b (z) : ∫⁻ q:ℝ×ℝ,F (v q.1 q.2 z)=∫⁻ s,∫⁻ p in Ioo (-π) π,.ofReal s*F (v (s*cos p) (s*sin p) z) := by
    rw [Measure.volume_eq_prod,lintegral_prod _ (by fun_prop),pol _ (by fun_prop)]
    --> ⊢ ∫⁻ (r : ℝ) in Ioi 0, ∫⁻ (t : ℝ) in Ioo (-π) π, ENNReal.ofReal r * F (v (r * cos t, r * sin t).1 (r * cos t, r * sin t).2 z) = …
    refine setLIntegral_eq_of_support_subset fun s h=>?_
    --> s : ℝ
    --> h : s ∈ Function.support fun r => ∫⁻ (t : ℝ) in Ioo (-π) π, ENNReal.ofReal r * F (v (r * cos t, r * sin t).1 (r * cos t, r * sin t).2 z)
    --> ⊢ s ∈ Ioi 0
    by_contra c; /-> c : s ∉ Ioi 0  ⊢ False -/ simp [ENNReal.ofReal_of_nonpos (not_lt.1 c)] at h
  simp only [b]
  --> ⊢ ∫⁻ (x : ℝ) (s : ℝ), ∫⁻ (p : ℝ) in Ioo (-π) π, ENNReal.ofReal s * F (v (s * cos p) (s * sin p) x) = …
  rw [pol _ (Measurable.lintegral_prod_right (by unfold Function.uncurry; /-> ⊢ Measurable fun a => (fun x y => ENNReal.ofReal x.2 * F (v (x.2 * cos y) (x.2 * sin y) x.1)) a.1 a.2 -/ fun_prop))]
  --> ⊢ ∫⁻ (r : ℝ) in Ioi 0, ∫⁻ (t : ℝ) in Ioo (-π) π, ENNReal.ofReal r * ∫⁻ (p : ℝ) in Ioo (-π) π, ENNReal.ofReal (r * sin t) * F (v (r * sin t * cos p) (r * sin t * sin p) (r * cos t)) = …
  refine setLIntegral_congr_fun measurableSet_Ioi fun r (p:0< r)=>?_
  --> r : ℝ;  p : 0 < r
  --> ⊢ ∫⁻ (t : ℝ) in Ioo (-π) π, ENNReal.ofReal r * ∫⁻ (p : ℝ) in Ioo (-π) π, ENNReal.ofReal (r * sin t) * F (v (r * sin t * cos p) (r * sin t * sin p) (r * cos t)) = ENNReal.ofReal (r ^ 2) * ∫⁻ (q : ℝ × ℝ), F (r • om q) ∂nu
  rw [←lintegral_const_mul _ (by fun_prop),nu,lintegral_withDensity_eq_lintegral_mul _ (by fun_prop) (by fun_prop),lintegral_prod _ (by fun_prop),←lintegral_indicator measurableSet_Ioo,←lintegral_indicator measurableSet_Ioo]
  --> ⊢ ∫⁻ (a : ℝ), (Ioo (-π) π).indicator (fun t => …) a = ∫⁻ (a : ℝ), (Ioo 0 π).indicator (fun x => ∫⁻ (y : ℝ) in Ioo (-π) π, ((fun q => ENNReal.ofReal (sin q.1)) * fun a => ENNReal.ofReal (r ^ 2) * F (r • om a)) (x, y)) a
  congr 1; ext t
  --> t : ℝ  ⊢ (Ioo (-π) π).indicator … t = (Ioo 0 π).indicator … t
  by_cases c:t∈Ioo 0 π
  --> c : t ∈ Ioo 0 π
  · rw [indicator_of_mem c,indicator_of_mem (show t∈Ioo (-π) π from ⟨by linarith [c.1,pi_pos],c.2⟩),←lintegral_const_mul _ (by fun_prop)]
    --> ⊢ ∫⁻ (a : ℝ) in Ioo (-π) π, ENNReal.ofReal r * (ENNReal.ofReal (r * sin t) * F (v (r * sin t * cos a) (r * sin t * sin a) (r * cos t))) = ∫⁻ (y : ℝ) in Ioo (-π) π, … (t, y)
    congr 1; ext s
    --> s : ℝ
    --> ⊢ ENNReal.ofReal r * (ENNReal.ofReal (r * sin t) * F (v (r * sin t * cos s) (r * sin t * sin s) (r * cos t))) = … (t, s)
    simp only [Pi.mul_apply,om,v,smul_add,smul_smul,mul_assoc,sq,ENNReal.ofReal_mul p.le]; ring
  --> c : t ∉ Ioo 0 π
  · rw [indicator_of_notMem c,indicator_apply_eq_zero]; intro d
    --> d : t ∈ Ioo (-π) π
    --> ⊢ ENNReal.ofReal r * ∫⁻ (p : ℝ) in Ioo (-π) π, ENNReal.ofReal (r * sin t) * F (v (r * sin t * cos p) (r * sin t * sin p) (r * cos t)) = 0
    have := sin_nonpos_of_nonpos_of_neg_pi_le (not_lt.1 fun k=>c ⟨k,d.2⟩) d.1.le
    --> this : sin t ≤ 0
    simp [ENNReal.ofReal_mul p.le,ENNReal.ofReal_of_nonpos this]
def ch (a b r:ℝ) : ℝ := if a< r∧r≤ b then 1 else 0
@[fun_prop] lemma ch_m (a b) : Measurable (ch a b) := Measurable.ite measurableSet_Ioc measurable_const measurable_const
lemma om_r (P:Space) {r:ℝ} (h:0≤ r) (q) : ‖P+r•om q-P‖=r := by simp [norm_smul,om_n,h]
lemma shell (P:Space) {F:Space→ℝ} (m:Measurable F) {H:ℝ→ℝ×ℝ→ℝ} (c:Continuous fun q:ℝ×ℝ×ℝ=>H q.1 q.2) (e:∀r>0,∀q,r^2*F (P+r•om q)=H r q) {a b:ℝ} (p:0≤ a) (l:a≤ b) :
    HI (fun x=>ch a b ‖x-P‖*F x) (∫ r in a..b,∫ q,H r q∂nu) := by
  have M : (volume:Measure Space)=(((volume:Measure ℝ).restrict (Ioi 0)|>.prod nu).withDensity fun q=>.ofReal (q.1^2)).map fun q=>P+q.1•om q.2 := by
    refine Measure.ext_of_lintegral _ fun f h=>?_
    --> f : Space → ENNReal;  h : Measurable f  ⊢ ∫⁻ (a : Space), f a = ∫⁻ (a : Space), f a ∂…
    rw [lintegral_map h (by fun_prop),lintegral_withDensity_eq_lintegral_mul _ (by fun_prop) (by fun_prop),lintegral_prod _ (by fun_prop),←lintegral_add_left_eq_self f P,sphL _ (by fun_prop)]
    --> ⊢ ∫⁻ (r : ℝ) in Ioi 0, ENNReal.ofReal (r ^ 2) * ∫⁻ (q : ℝ × ℝ), f (P + r • om q) ∂nu = ∫⁻ (x : ℝ) in Ioi 0, ∫⁻ (y : ℝ × ℝ), ((fun q => ENNReal.ofReal (q.1 ^ 2)) * fun a => f (P + a.1 • om a.2)) (x, y) ∂nu
    congr 1; ext r; /-> r : ℝ  ⊢ … = ∫⁻ (y : ℝ × ℝ), … (r, y) ∂nu -/ exact (lintegral_const_mul _ (by fun_prop)).symm
  have E : (fun q:ℝ×ℝ×ℝ=>(ENNReal.ofReal (q.1^2)).toReal•(ch a b ‖P+q.1•om q.2-P‖*F (P+q.1•om q.2)))=ᵐ[(volume.restrict (Ioi 0)).prod nu] (Ioc a b×ˢuniv).indicator fun q=>H q.1 q.2 := by
    filter_upwards [Measure.quasiMeasurePreserving_fst.ae (ae_restrict_mem measurableSet_Ioi)] with q (h:0< q.1)
    --> q : ℝ × ℝ × ℝ;  h : 0 < q.1  ⊢ … = (Ioc a b ×ˢ univ).indicator (fun q => H q.1 q.2) q
    rw [om_r P h.le,ENNReal.toReal_ofReal (sq_nonneg _)]; /-> ⊢ q.1 ^ 2 • (ch a b q.1 * F (P + q.1 • om q.2)) = (Ioc a b ×ˢ univ).indicator (fun q => H q.1 q.2) q -/ simp [ch,indicator,e _ h]
  have R : ((volume.restrict (Ioi (0:ℝ))).prod nu).restrict (Ioc a b×ˢuniv)=(volume.restrict (Ioc a b)).prod nu := by
    rw [←Measure.prod_restrict,Measure.restrict_univ,Measure.restrict_restrict_of_subset (show Ioc a b⊆Ioi 0 from fun x h=>p.trans_lt h.1)]
  have I := ((csc a b).pr csn).i c
  --> I : Integrable (fun q => H q.1 q.2) ((volume.restrict (Ioc a b)).prod nu)
  have S : MeasurableSet (Ioc a b×ˢ(univ:Set (ℝ×ℝ))) := measurableSet_Ioc.prod .univ
  constructor
  --> ⊢ Integrable (fun x => ch a b ‖x - P‖ * F x) volume
  · rw [M,integrable_map_measure (Measurable.aestronglyMeasurable (by fun_prop)) (by fun_prop),integrable_withDensity_iff_integrable_smul' (by fun_prop) (by simp)]
    --> ⊢ Integrable (fun x => (ENNReal.ofReal (x.1 ^ 2)).toReal • ((fun x => ch a b ‖x - P‖ * F x) ∘ fun q => P + q.1 • om q.2) x) ((volume.restrict (Ioi 0)).prod nu)
    refine Integrable.congr ?_ E.symm
    --> ⊢ Integrable ((Ioc a b ×ˢ univ).indicator fun q => H q.1 q.2) ((volume.restrict (Ioi 0)).prod nu)
    rwa [integrable_indicator_iff S,IntegrableOn,R]
  --> ⊢ ∫ (x : Space), (fun x => ch a b ‖x - P‖ * F x) x = ∫ (r : ℝ) in a..b, ∫ (q : ℝ × ℝ), H r q ∂nu
  · rw [M,integral_map (by fun_prop) (Measurable.aestronglyMeasurable (by fun_prop)),integral_withDensity_eq_integral_toReal_smul (by fun_prop) (by simp),integral_congr_ae E,integral_indicator S,R,integral_prod _ I,intervalIntegral.integral_of_le l]
lemma cod {u d:ℝ→ℝ} (h:∀t,HasDerivAt u (d t) t) : Continuous u := continuous_iff_continuousAt.2 fun t=>(h t).continuousAt
lemma cal {V D L:ℝ→ℝ} {a b} (l:a≤ b) (c:ContinuousOn V (Icc a b)) (d:∀t∈Ioo a b,HasDerivAt V (D t) t) (k:Continuous L) (h:∀t∈Ioo a b,D t≤ L t) : V b-V a≤∫ t in a..b,L t :=
  intervalIntegral.sub_le_integral_of_hasDeriv_right_of_le l c (fun t p=>(d t p).hasDerivWithinAt) k.integrableOn_Icc h
lemma wirt {u d:ℝ→ℝ} (h:∀t,HasDerivAt u (d t) t) (c:Continuous d) (p:u π=u (-π)) (z:∫ t in -π..π,u t=0) : ∫ t in -π..π,u t^2≤∫ t in -π..π,d t^2 := …  -- left out, as it's proved elsewhere
lemma leg {u d:ℝ→ℝ} (h:∀t,HasDerivAt u (d t) t) (c:Continuous d) (z:u (π/2)=0) : 0≤∫ t in 0..π,sin t*(d t^2-2*u t^2) := …  -- left out, as it's proved elsewhere
lemma var {f:ℝ→ℝ} (c:Continuous f) (m:ℝ) : ∫ p in -π..π,(f p-m)^2=(∫ p in -π..π,f p^2)-2*m*(∫ p in -π..π,f p)+2*π*m^2 := by
  simp only [sub_sq]; rw [intervalIntegral.integral_add (by ii) (by ii),intervalIntegral.integral_sub (by ii) (by ii)]; simp; ring
lemma pdv {f g:ℝ→ℝ→ℝ} (c:Continuous fun q:ℝ×ℝ=>f q.1 q.2) (e:Continuous fun q:ℝ×ℝ=>g q.1 q.2) (d:∀r x,HasDerivAt (f · x) (g r x) r) (r) : HasDerivAt (fun r=>∫ x in -π..π,f r x) (∫ x in -π..π,g r x) r := by
  simp only [intervalIntegral.integral_of_le (neg_le_self pi_pos.le)]; exact (csc _ _).d c e d r
lemma poinc {f d e:ℝ×ℝ→ℝ} (cf:Continuous f) (cd:Continuous d) (ce:Continuous e) (hd:∀t p,HasDerivAt (fun t=>f (t,p)) (d (t,p)) t) (he:∀t p,HasDerivAt (fun p=>f (t,p)) (sin t*e (t,p)) p) (pe:∀t,f (t,π)=f (t,-π)) (z:∫ q,f q∂nu=0) : 0≤∫ q,(d q^2+e q^2-2*f q^2)∂nu := by
  have pp := pi_pos
  --> pp : 0 < π
  obtain ⟨m,n,hm,cn,em,en⟩ : ∃m n:ℝ→ℝ,(∀t,HasDerivAt m (n t) t)∧Continuous n∧(∀t,∫ p in -π..π,f (t,p)=2*π*m t)∧∀t,∫ p in -π..π,d (t,p)=2*π*n t :=
    ⟨_,_,fun t=>(pdv (f:=fun t p=>f (t,p)) (g:=fun t p=>d (t,p)) cf cd hd t).div_const (2*π),by fun_prop,fun t=>by field_simp,fun t=>by field_simp⟩
  have cm := cod hm
  --> cm : Continuous m
  have W (t) : ∫ p in -π..π,(f (t,p)-m t)^2≤ sin t^2*∫ p in -π..π,e (t,p)^2 := by
    have := wirt (fun p=>(he t p).sub_const (m t)) (by fun_prop) (by rw [pe]) (by rw [intervalIntegral.integral_sub (by ii) (by ii),em]; simp; /-> ⊢ 2 * π * m t - (π + π) * m t = 0 -/ ring)
    --> this : ∫ (t_1 : ℝ) in -π..π, (f (t, t_1) - m t) ^ 2 ≤ ∫ (t_1 : ℝ) in -π..π, (sin t * e (t, t_1)) ^ 2
    simpa [mul_pow] using this
  have Z (t) (s:sin t=0) : ∫ p in -π..π,(f (t,p)-m t)^2=0 := le_antisymm (by simpa [s] using W t) (intervalIntegral.integral_nonneg (by linarith) fun _ _=>sq_nonneg _)
  have D := pdv (f:=fun t p=>(f (t,p)-m t)^2) (g:=fun t p=>2*(f (t,p)-m t)*(d (t,p)-n t)) (by fun_prop) (by fun_prop) fun t p=>(((hd t p).fun_sub (hm t)).fun_pow 2).congr_deriv (by simp)
  --> D : ∀ (r : ℝ), HasDerivAt (fun r => ∫ (x : ℝ) in -π..π, (f (r, x) - m r) ^ 2) (∫ (x : ℝ) in -π..π, 2 * (f (r, x) - m r) * (d (r, x) - n r)) r
  have A := cal (L:=fun t=>sin t*((∫ p in -π..π,(d (t,p)-n t)^2)+(∫ p in -π..π,e (t,p)^2)-2*∫ p in -π..π,(f (t,p)-m t)^2)) pp.le (Continuous.continuousOn (by fun_prop)) (fun t _=>(hasDerivAt_cos t).fun_mul (D t)) (by fun_prop) (fun t h=>by
    --> t : ℝ;  h : t ∈ Ioo 0 π
    --> ⊢ (-sin t * ∫ (x : ℝ) in -π..π, (f (t, x) - m t) ^ 2) + cos t * ∫ (x : ℝ) in -π..π, 2 * (f (t, x) - m t) * (d (t, x) - n t) ≤ sin t * (((∫ (p : ℝ) in -π..π, (d (t, p) - n t) ^ 2) + ∫ (p : ℝ) in -π..π, e (t, p) ^ 2) - 2 * ∫ (p : ℝ) in -π..π, (f (t, p) - m t) ^ 2)
    have s := sin_pos_of_mem_Ioo h
    --> s : 0 < sin t
    have : ∫ p in -π..π,sin t*cos t*(2*(f (t,p)-m t)*(d (t,p)-n t))≤∫ p in -π..π,(sin t^2*(d (t,p)-n t)^2+cos t^2*(f (t,p)-m t)^2) := intervalIntegral.integral_mono_on (by linarith) (by ii) (by ii) fun p _=>by nlinarith [sq_nonneg (sin t*(d (t,p)-n t)-cos t*(f (t,p)-m t))]
    rw [intervalIntegral.integral_add (by ii) (by ii)] at this
    --> this : … ≤ (∫ (x : ℝ) in -π..π, sin t ^ 2 * (d (t, x) - n t) ^ 2) + ∫ (x : ℝ) in -π..π, cos t ^ 2 * (f (t, x) - m t) ^ 2
    simp only [intervalIntegral.integral_const_mul,cos_sq'] at this
    --> this : sin t * cos t * ∫ (x : ℝ) in -π..π, 2 * (f (t, x) - m t) * (d (t, x) - n t) ≤ (sin t ^ 2 * ∫ (x : ℝ) in -π..π, (d (t, x) - n t) ^ 2) + (1 - sin t ^ 2) * ∫ (x : ℝ) in -π..π, (f (t, x) - m t) ^ 2
    apply le_of_mul_le_mul_left _ s; /-> ⊢ sin t * (… + …) ≤ sin t * (sin t * …) -/ linarith [W t])
  --> A : (cos π * ∫ (x : ℝ) in -π..π, (f (π, x) - m π) ^ 2) - cos 0 * ∫ (x : ℝ) in -π..π, (f (0, x) - m 0) ^ 2 ≤ ∫ (t : ℝ) in 0..π, sin t * (((∫ (p : ℝ) in -π..π, (d (t, p) - n t) ^ 2) + ∫ (p : ℝ) in -π..π, e (t, p) ^ 2) - 2 * ∫ (p : ℝ) in -π..π, (f (t, p) - m t) ^ 2)
  rw [Z π sin_pi,Z 0 sin_zero] at A
  --> A : cos π * 0 - cos 0 * 0 ≤ …
  have B := leg (fun t=>(hm t).sub_const (m (π/2))) cn (sub_self _)
  --> B : 0 ≤ ∫ (t : ℝ) in 0..π, sin t * (n t ^ 2 - 2 * (m t - m (π / 2)) ^ 2)
  generalize m (π/2)=c at B
  --> c : ℝ;  B : 0 ≤ ∫ (t : ℝ) in 0..π, sin t * (n t ^ 2 - 2 * (m t - c) ^ 2)
  have C := add_le_add A (mul_nonneg two_pi_pos.le B)
  --> C : cos π * 0 - cos 0 * 0 + 0 ≤ (∫ (t : ℝ) in 0..π, sin t * (((∫ (p : ℝ) in -π..π, (d (t, p) - n t) ^ 2) + ∫ (p : ℝ) in -π..π, e (t, p) ^ 2) - 2 * ∫ (p : ℝ) in -π..π, (f (t, p) - m t) ^ 2)) + 2 * π * ∫ (t : ℝ) in 0..π, sin t * (n t ^ 2 - 2 * (m t - c) ^ 2)
  rw [←intervalIntegral.integral_const_mul (2*π),←intervalIntegral.integral_add (by ii) (by ii)] at C
  --> C : cos π * 0 - cos 0 * 0 + 0 ≤ ∫ (x : ℝ) in 0..π, sin x * (((∫ (p : ℝ) in -π..π, (d (x, p) - n x) ^ 2) + ∫ (p : ℝ) in -π..π, e (x, p) ^ 2) - 2 * ∫ (p : ℝ) in -π..π, (f (x, p) - m x) ^ 2) + 2 * π * (sin x * (n x ^ 2 - 2 * (m x - c) ^ 2))
  have E : 0≤∫ q,(d q^2+e q^2-2*(f q-c)^2)∂nu := by
    rw [nu_eq (by fun_prop)]; refine (le_trans (by simp) C).trans_eq ?_
    --> ⊢ ∫ (x : ℝ) in 0..π, sin x * (((∫ (p : ℝ) in -π..π, (d (x, p) - n x) ^ 2) + ∫ (p : ℝ) in -π..π, e (x, p) ^ 2) - 2 * ∫ (p : ℝ) in -π..π, (f (x, p) - m x) ^ 2) + 2 * π * (sin x * (n x ^ 2 - 2 * (m x - c) ^ 2)) = ∫ (t : ℝ) in 0..π, sin t * ∫ (p : ℝ) in -π..π, d (t, p) ^ 2 + e (t, p) ^ 2 - 2 * (f (t, p) - c) ^ 2
    congr 1; ext t
    --> t : ℝ
    --> ⊢ sin t * (((∫ (p : ℝ) in -π..π, (d (t, p) - n t) ^ 2) + ∫ (p : ℝ) in -π..π, e (t, p) ^ 2) - 2 * ∫ (p : ℝ) in -π..π, (f (t, p) - m t) ^ 2) + 2 * π * (sin t * (n t ^ 2 - 2 * (m t - c) ^ 2)) = …
    rw [intervalIntegral.integral_sub (by ii) (by ii),intervalIntegral.integral_add (by ii) (by ii),intervalIntegral.integral_const_mul,var (by fun_prop),var (by fun_prop),var (by fun_prop),em,en]; /-> ⊢ sin t * (((∫ (p : ℝ) in -π..π, d (t, p) ^ 2) - 2 * n t * (2 * π * n t) + 2 * π * n t ^ 2 + ∫ (p : ℝ) in -π..π, e (t, p) ^ 2) - 2 * ((∫ (p : ℝ) in -π..π, f (t, p) ^ 2) - 2 * m t * (2 * π * m t) + 2 * π * m t ^ 2)) + … = sin t * (((∫ (x : ℝ) in -π..π, d (t, x) ^ 2) + ∫ (x : ℝ) in -π..π, e (t, x) ^ 2) - 2 * ((∫ (p : ℝ) in -π..π, f (t, p) ^ 2) - 2 * c * (2 * π * m t) + 2 * π * c ^ 2)) -/ ring
  have F : ∫ q,(d q^2+e q^2-2*(f q-c)^2)∂nu≤∫ q,((d q^2+e q^2-2*f q^2)+4*c*f q)∂nu := integral_mono (by ni) (by ni) fun q=>by dsimp only; /-> q : ℝ × ℝ  ⊢ d q ^ 2 + e q ^ 2 - 2 * (f q - c) ^ 2 ≤ d q ^ 2 + e q ^ 2 - 2 * f q ^ 2 + 4 * c * f q -/ nlinarith [sq_nonneg c]
  rw [integral_add (by ni) (by ni),integral_const_mul,z] at F; /-> F : … ≤ ∫ (a : ℝ × ℝ), d a ^ 2 + e a ^ 2 - 2 * f a ^ 2 ∂nu + 4 * c * 0 -/ linarith
def e1 (q:ℝ×ℝ) : Space := (cos q.1*cos q.2)•EuclideanSpace.single 0 1+(cos q.1*sin q.2)•EuclideanSpace.single 1 1+(-sin q.1)•EuclideanSpace.single 2 1
def e2 (q:ℝ×ℝ) : Space := (-sin q.2)•EuclideanSpace.single 0 1+cos q.2•EuclideanSpace.single 1 1
@[fun_prop] lemma e1_c : Continuous e1 := by unfold e1; fun_prop
@[fun_prop] lemma e2_c : Continuous e2 := by unfold e2; fun_prop
section
variable {u:Space→ℝ} (h:ContDiff ℝ 1 u) (P:Space)
include h
lemma dR (r:ℝ) (q) : HasDerivAt (fun r:ℝ=>u (P+r•om q)) (fderiv ℝ u (P+r•om q) (om q)) r :=
  ((h.differentiable one_ne_zero _).hasFDerivAt.comp_hasDerivAt r (((hasDerivAt_id' r).smul_const (om q)).const_add P)).congr_deriv (by simp)
lemma dT (r t p:ℝ) : HasDerivAt (fun t=>u (P+r•om (t,p))) (r*fderiv ℝ u (P+r•om (t,p)) (e1 (t,p))) t := by
  have : HasDerivAt (fun t=>om (t,p)) (e1 (t,p)) t := ((((hasDerivAt_sin t).mul_const (cos p)).smul_const _).fun_add (((hasDerivAt_sin t).mul_const (sin p)).smul_const _)).fun_add ((hasDerivAt_cos t).smul_const _)
  exact ((h.differentiable one_ne_zero _).hasFDerivAt.comp_hasDerivAt t ((this.const_smul r).const_add P)).congr_deriv (by simp)
lemma dP (r t p:ℝ) : HasDerivAt (fun p=>u (P+r•om (t,p))) (sin t*(r*fderiv ℝ u (P+r•om (t,p)) (e2 (t,p)))) p := by
  have : HasDerivAt (fun p=>om (t,p)) _ p := ((((hasDerivAt_cos p).const_mul (sin t)).smul_const (EuclideanSpace.single 0 1:Space)).fun_add (((hasDerivAt_sin p).const_mul (sin t)).smul_const (EuclideanSpace.single 1 1:Space))).add_const (cos t•EuclideanSpace.single 2 1)
  --> this : HasDerivAt (fun p => om (t, p)) ((sin t * -sin p) • EuclideanSpace.single 0 1 + (sin t * cos p) • EuclideanSpace.single 1 1) p
  exact ((h.differentiable one_ne_zero _).hasFDerivAt.comp_hasDerivAt p ((this.const_smul r).const_add P)).congr_deriv (by simp [e2]; /-> ⊢ -(r * (sin t * sin p * (fderiv ℝ u (P + r • om (t, p))) (EuclideanSpace.single 0 1))) + r * (sin t * cos p * (fderiv ℝ u (P + r • om (t, p))) (EuclideanSpace.single 1 1)) = sin t * (r * (-(sin p * (fderiv ℝ u (P + r • om (t, p))) (EuclideanSpace.single 0 1)) + cos p * (fderiv ℝ u (P + r • om (t, p))) (EuclideanSpace.single 1 1))) -/ ring)
end
lemma frame (u x q) : gr u x=fderiv ℝ u x (om q)^2+fderiv ℝ u x (e1 q)^2+fderiv ℝ u x (e2 q)^2 := by
  simp only [gr,pd,om,e1,e2,map_add,map_smul,smul_eq_mul]; ring_nf; simp only [cos_sq']; ring
lemma sdiv {A B C:Space→ℝ} (a:ContDiff ℝ 1 A) (b:ContDiff ℝ 1 B) (c:ContDiff ℝ 1 C) (P:Space) {R:ℝ} (l:0≤ R) :
    HI (fun x=>ch 0 R ‖x-P‖*(pd A 0 x+pd B 1 x+pd C 2 x)) (∫ q,R^2*(A (P+R•om q)*om q 0+B (P+R•om q)*om q 1+C (P+R•om q)*om q 2)∂nu) := by
  have := a.continuous; have := b.continuous; have := c.continuous
  --> this✝¹ : Continuous A;  this✝ : Continuous B;  this : Continuous C
  have := a.continuous_fderiv one_ne_zero; have := b.continuous_fderiv one_ne_zero; have := c.continuous_fderiv one_ne_zero
  --> this✝¹ : Continuous (fderiv ℝ A);  this✝ : Continuous (fderiv ℝ B);  this : Continuous (fderiv ℝ C)
  let D (x) := pd A 0 x+pd B 1 x+pd C 2 x
  have cD : Continuous D := by unfold D pd; /-> ⊢ Continuous fun x => (fderiv ℝ A x) (EuclideanSpace.single 0 1) + (fderiv ℝ B x) (EuclideanSpace.single 1 1) + (fderiv ℝ C x) (EuclideanSpace.single 2 1) -/ fun_prop
  refine (shell P cD.measurable (H:=fun r q=>r^2*D (P+r•om q)) (by fun_prop) (fun _ _ _=>rfl) le_rfl l).cg (fun _=>rfl) ?_
  --> ⊢ ∫ (q : ℝ × ℝ), … ∂nu = ∫ (r : ℝ) in 0..R, ∫ (q : ℝ × ℝ), r ^ 2 * D (P + r • om q) ∂nu
  let E (r:ℝ) (q) := 2*r*(A (P+r•om q)*om q 0+B (P+r•om q)*om q 1+C (P+r•om q)*om q 2)+r^2*(fderiv ℝ A (P+r•om q) (om q)*om q 0+fderiv ℝ B (P+r•om q) (om q)*om q 1+fderiv ℝ C (P+r•om q) (om q)*om q 2)
  have K (r:ℝ) : ∫ q,r^2*D (P+r•om q)∂nu=∫ q,E r q∂nu := by
    have d1 (t p) := ((hasDerivAt_sin t).fun_mul (((hasDerivAt_cos t).fun_mul (((dT a P r t p).mul_const (cos p)).fun_add ((dT b P r t p).mul_const (sin p)))).fun_sub ((hasDerivAt_sin t).fun_mul (dT c P r t p)))).const_mul r
    have d2 (t p) := (((dP b P r t p).fun_mul (hasDerivAt_cos p)).fun_sub ((dP a P r t p).fun_mul (hasDerivAt_sin p))).const_mul r
    --> d2 : ∀ (t p : ℝ), HasDerivAt (fun y => r * (B (P + r • om (t, y)) * cos y - A (P + r • om (t, y)) * sin y)) (r * (sin t * (r * (fderiv ℝ B (P + r • om (t, p))) (e2 (t, p))) * cos p + B (P + r • om (t, p)) * -sin p - (sin t * (r * (fderiv ℝ A (P + r • om (t, p))) (e2 (t, p))) * sin p + A (P + r • om (t, p)) * cos p))) p
    have i1 := intervalIntegral.integral_eq_sub_of_hasDerivAt (a:=0) (b:=π) (fun t _=>pdv (by fun_prop) (by fun_prop) d1 t) (by ii)
    have i2 (t) := intervalIntegral.integral_eq_sub_of_hasDerivAt (a:=-π) (b:=π) (fun p _=>d2 t p) (by ii)
    --> i2 : ∀ (t : ℝ), ∫ (y : ℝ) in -π..π, r * (sin t * (r * (fderiv ℝ B (P + r • om (t, y))) (e2 (t, y))) * cos y + B (P + r • om (t, y)) * -sin y - (sin t * (r * (fderiv ℝ A (P + r • om (t, y))) (e2 (t, y))) * sin y + A (P + r • om (t, y)) * cos y)) = r * (B (P + r • om (t, π)) * cos π - A (P + r • om (t, π)) * sin π) - r * (B (P + r • om (t, -π)) * cos (-π) - A (P + r • om (t, -π)) * sin (-π))
    rw [←sub_eq_zero,←integral_sub (by ni) (by ni),nu_eq (by fun_prop)]
    --> ⊢ ∫ (t : ℝ) in 0..π, sin t * ∫ (p : ℝ) in -π..π, r ^ 2 * D (P + r • om (t, p)) - E r (t, p) = 0
    refine Eq.trans ?_ (i1.trans (by simp))
    congr 1; ext t
    --> t : ℝ  ⊢ (long)
    have i3 := (i2 t).trans (show _=(0:ℝ) by simp [om])
    --> i3 : ∫ (y : ℝ) in -π..π, r * (sin t * (r * (fderiv ℝ B (P + r • om (t, y))) (e2 (t, y))) * cos y + B (P + r • om (t, y)) * -sin y - (sin t * (r * (fderiv ℝ A (P + r • om (t, y))) (e2 (t, y))) * sin y + A (P + r • om (t, y)) * cos y)) = 0
    --> ⊢ (long)
    rw [←sub_eq_zero,←intervalIntegral.integral_const_mul,←intervalIntegral.integral_sub (by ii) (by ii)]
    refine Eq.trans ?_ i3
    congr 1; ext p; simp only [D,E]; generalize P+r•om (t,p)=x
    --> p : ℝ;  x : Space  ⊢ (long)
    simp [pd,om,e1,e2]
    have s1:=sin_sq_add_cos_sq t; have s2:=sin_sq_add_cos_sq p
    --> s1 : sin t ^ 2 + cos t ^ 2 = 1;  s2 : sin p ^ 2 + cos p ^ 2 = 1  ⊢ (long)
    clear * - s1 s2
    grind
  simp only [K]; rw [nu_sw (by fun_prop) l]
  --> ⊢ … = ∫ (q : ℝ × ℝ), ∫ (r : ℝ) in 0..R, E r q ∂nu
  congr 1; ext q
  --> q : ℝ × ℝ  ⊢ … = ∫ (r : ℝ) in 0..R, E r q
  rw [intervalIntegral.integral_eq_sub_of_hasDerivAt (f':=(E · q)) (fun r _=>((hasDerivAt_pow 2 r).fun_mul ((((dR a P r q).mul_const (om q 0)).fun_add ((dR b P r q).mul_const (om q 1))).fun_add ((dR c P r q).mul_const (om q 2)))).congr_deriv (by simp [E])) (by ii)]
  --> ⊢ … = R ^ 2 * (A (P + R • om q) * (om q).ofLp 0 + B (P + R • om q) * (om q).ofLp 1 + C (P + R • om q) * (om q).ofLp 2) - 0 ^ 2 * (A (P + 0 • om q) * (om q).ofLp 0 + B (P + 0 • om q) * (om q).ofLp 1 + C (P + 0 • om q) * (om q).ofLp 2)
  simp
def pc (Z L a b:ℝ) (θ U u d:ℝ→ℝ) : ℝ := ∫ r in a..b,(r^2*θ r*d r^2+(r^2*U r-2*Z*r+L*θ r)*u r^2)
def av (f:ℝ×ℝ→ℝ) : ℝ := (∫ q,f q∂nu)/(4*π)
lemma nvar {f:ℝ×ℝ→ℝ} (c:Continuous f) : ∫ q,(f q-av f)^2∂nu=(∫ q,f q^2∂nu)-4*π*av f^2 := by
  simp only [sub_sq]; rw [integral_add (by ni) (by ni),integral_sub (by ni) (by ni),nu_c,integral_mul_const,integral_const_mul,av]; field_simp; /-> ⊢ (∫ (a : ℝ × ℝ), f a ^ 2 ∂nu) * 4 * π - 2 * (∫ (a : ℝ × ℝ), f a ∂nu) ^ 2 + (∫ (a : ℝ × ℝ), f a ∂nu) ^ 2 = (∫ (a : ℝ × ℝ), f a ^ 2 ∂nu) * 4 * π - (∫ (a : ℝ × ℝ), f a ∂nu) ^ 2 -/ ring
def lg (Z:ℝ) (θ U:ℝ→ℝ) (P:Space) (u:Space→ℝ) (x:Space) : ℝ := θ ‖x-P‖*gr u x+(U ‖x-P‖-2*Z/‖x-P‖)*u x^2
lemma lg_i {u:Space→ℝ} (h:ContDiff ℝ 1 u) (P Z) {a b:ℝ} (p:0≤ a) (l:a≤ b) {θ U:ℝ→ℝ} (c:Continuous θ) (k:Continuous U) :
    HI (fun x=>ch a b ‖x-P‖*lg Z θ U P u x) (∫ r in a..b,∫ q,(r^2*θ r*gr u (P+r•om q)+(r^2*U r-2*Z*r)*u (P+r•om q)^2)∂nu) := by
  have := h.continuous; have := h.continuous_fderiv one_ne_zero
  --> this✝ : Continuous u;  this : Continuous (fderiv ℝ u)
  have : Continuous (gr u) := by unfold gr pd; /-> ⊢ Continuous fun x => (fderiv ℝ u x) (EuclideanSpace.single 0 1) ^ 2 + (fderiv ℝ u x) (EuclideanSpace.single 1 1) ^ 2 + (fderiv ℝ u x) (EuclideanSpace.single 2 1) ^ 2 -/ fun_prop
  refine shell P (by unfold lg; fun_prop) (by fun_prop) (fun r p q=>?_) p l
  --> r : ℝ;  p : r > 0;  q : ℝ × ℝ  ⊢ r ^ 2 * lg Z θ U P u (P + r • om q) = …
  rw [lg,om_r P p.le]; /-> ⊢ r ^ 2 * (θ r * gr u (P + r • om q) + (U r - 2 * Z / r) * u (P + r • om q) ^ 2) = … -/ field_simp
lemma piece {u:Space→ℝ} (h:ContDiff ℝ 1 u) (P Z) {a b:ℝ} (p:0≤ a) (l:a≤ b) {θ U:ℝ→ℝ} (c:Continuous θ) (k:Continuous U) (t:∀r∈Ioo a b,0≤θ r) {m n:ℝ→ℝ} (cm:Continuous m) (cn:Continuous n) (em:∀r:ℝ,m r=av fun q=>u (P+r•om q)) (en:∀r:ℝ,n r=av fun q=>fderiv ℝ u (P+r•om q) (om q)) :
    ∃v,HI (fun x=>ch a b ‖x-P‖*lg Z θ U P u x) v∧4*π*pc Z 0 a b θ U m n+∫ q,pc Z 2 a b θ U (fun r=>u (P+r•om q)-m r) (fun r=>fderiv ℝ u (P+r•om q) (om q)-n r)∂nu≤ v := by
  have := h.continuous; have := h.continuous_fderiv one_ne_zero
  --> this✝ : Continuous u;  this : Continuous (fderiv ℝ u)
  have : Continuous (gr u) := by unfold gr pd; fun_prop
  refine ⟨_,lg_i h P Z p l c k,?_⟩
  --> ⊢ … ≤ ∫ (r : ℝ) in a..b, ∫ (q : ℝ × ℝ), r ^ 2 * θ r * gr u (P + r • om q) + (r ^ 2 * U r - 2 * Z * r) * u (P + r • om q) ^ 2 ∂nu
  unfold pc
  --> ⊢ (4 * π * ∫ (r : ℝ) in a..b, r ^ 2 * θ r * n r ^ 2 + (r ^ 2 * U r - 2 * Z * r + 0 * θ r) * m r ^ 2) + ∫ (q : ℝ × ℝ), ∫ (r : ℝ) in a..b, r ^ 2 * θ r * (fun r => …) r ^ 2 + (r ^ 2 * U r - 2 * Z * r + 2 * θ r) * (fun r => u (P + r • om q) - m r) r ^ 2 ∂nu ≤ …
  rw [←nu_sw (by fun_prop) l,←intervalIntegral.integral_const_mul,←intervalIntegral.integral_add (by ii) (by ii)]
  --> ⊢ ∫ (x : ℝ) in a..b, 4 * π * (x ^ 2 * θ x * n x ^ 2 + (x ^ 2 * U x - 2 * Z * x + 0 * θ x) * m x ^ 2) + ∫ (q : ℝ × ℝ), x ^ 2 * θ x * … x ^ 2 + (x ^ 2 * U x - 2 * Z * x + 2 * θ x) * (fun r => u (P + r • om q) - m r) x ^ 2 ∂nu ≤ …
  refine intervalIntegral.integral_mono_on_of_le_Ioo l (by ii) (by ii) fun r o=>?_
  --> r : ℝ;  o : r ∈ Ioo a b
  --> ⊢ 4 * π * (r ^ 2 * θ r * n r ^ 2 + (r ^ 2 * U r - 2 * Z * r + 0 * θ r) * m r ^ 2) + ∫ (q : ℝ × ℝ), r ^ 2 * θ r * … r ^ 2 + (r ^ 2 * U r - 2 * Z * r + 2 * θ r) * (fun r => u (P + r • om q) - m r) r ^ 2 ∂nu ≤ …
  have Q := poinc (f:=fun q=>u (P+r•om q)-m r) (d:=fun q=>r*fderiv ℝ u (P+r•om q) (e1 q)) (e:=fun q=>r*fderiv ℝ u (P+r•om q) (e2 q)) (by fun_prop) (by fun_prop) (by fun_prop) (fun t p=>(dT h P r t p).sub_const _) (fun t p=>(dP h P r t p).sub_const _) (by simp [om]) (by rw [integral_sub (by ni) (by ni),nu_c,em,av]; field_simp; /-> ⊢ (∫ (a : ℝ × ℝ), u (P + r • om a) ∂nu) * (1 - 1) = 0 -/ ring)
  --> Q : 0 ≤ ∫ (q : ℝ × ℝ), (r * (fderiv ℝ u (P + r • om q)) (e1 q)) ^ 2 + (r * (fderiv ℝ u (P + r • om q)) (e2 q)) ^ 2 - 2 * (u (P + r • om q) - m r) ^ 2 ∂nu
  have F (x q) : (r*fderiv ℝ u x (e1 q))^2+(r*fderiv ℝ u x (e2 q))^2=r^2*gr u x-r^2*fderiv ℝ u x (om q)^2 := by rw [frame u x q]; /-> ⊢ … = r ^ 2 * ((fderiv ℝ u x) (om q) ^ 2 + (fderiv ℝ u x) (e1 q) ^ 2 + (fderiv ℝ u x) (e2 q) ^ 2) - r ^ 2 * (fderiv ℝ u x) (om q) ^ 2 -/ ring
  simp only [F] at Q
  --> Q : 0 ≤ ∫ (q : ℝ × ℝ), r ^ 2 * gr u (P + r • om q) - r ^ 2 * (fderiv ℝ u (P + r • om q)) (om q) ^ 2 - 2 * (u (P + r • om q) - m r) ^ 2 ∂nu
  rw [integral_sub (by ni) (by ni),integral_sub (by ni) (by ni)] at Q
  --> Q : 0 ≤ ∫ (a : ℝ × ℝ), r ^ 2 * gr u (P + r • om a) ∂nu - ∫ (a : ℝ × ℝ), r ^ 2 * (fderiv ℝ u (P + r • om a)) (om a) ^ 2 ∂nu - ∫ (a : ℝ × ℝ), 2 * (u (P + r • om a) - m r) ^ 2 ∂nu
  rw [integral_add (by ni) (by ni),integral_add (by ni) (by ni)]
  --> ⊢ … + (∫ (a : ℝ × ℝ), r ^ 2 * θ r * (fun r => (fderiv ℝ u (P + r • om a)) (om a) - n r) r ^ 2 ∂nu + ∫ (a : ℝ × ℝ), (r ^ 2 * U r - 2 * Z * r + 2 * θ r) * (fun r => u (P + r • om a) - m r) r ^ 2 ∂nu) ≤ ∫ (a : ℝ × ℝ), r ^ 2 * θ r * gr u (P + r • om a) ∂nu + ∫ (a : ℝ × ℝ), (r ^ 2 * U r - 2 * Z * r) * u (P + r • om a) ^ 2 ∂nu
  simp only [integral_const_mul,em,en] at Q ⊢
  --> Q : 0 ≤ r ^ 2 * ∫ (a : ℝ × ℝ), gr u (P + r • om a) ∂nu - r ^ 2 * ∫ (a : ℝ × ℝ), … ∂nu - 2 * ∫ (a : ℝ × ℝ), (u (P + r • om a) - av fun q => u (P + r • om q)) ^ 2 ∂nu
  --> ⊢ (long)
  rw [nvar (by fun_prop)] at Q
  --> Q : 0 ≤ … - 2 * (∫ (q : ℝ × ℝ), u (P + r • om q) ^ 2 ∂nu - 4 * π * (av fun a => u (P + r • om a)) ^ 2)
  --> ⊢ (long)
  rw [nvar (by fun_prop),nvar (by fun_prop)]
  linarith [mul_nonneg (t r o) Q]
def Rad (Z L a b c β s t:ℝ) (θ U W f g:ℝ→ℝ) : Prop := ∀u d:ℝ→ℝ,(∀r,HasDerivAt u (d r) r)→ Continuous d→
  β*b^2*u b^2≤ pc Z L 0 a (fun _=>1) U u d+pc Z L a b (fun _=>1) U u d+pc Z L b c θ W u d+s*(∫ r in a..c,r^2*f r*u r)^2+t*(∫ r in a..c,r^2*g r*u r)^2
def tr (a c:ℝ) (f:ℝ→ℝ) (P x:Space) : ℝ := ch a c ‖x-P‖*f ‖x-P‖
lemma ball3 {u:Space→ℝ} (h:ContDiff ℝ 1 u) (P) {Z a b c β s t:ℝ} {θ U W f g:ℝ→ℝ} (l0:0≤ a) (l1:a≤ b) (l2:b≤ c) (c1:Continuous θ) (c2:Continuous U) (c3:Continuous W) (c4:Continuous f) (c5:Continuous g) (tp:∀r∈Ioo b c,0≤θ r)
    (S:Rad Z 0 a b c β (4*π*s) (4*π*t) θ U W f g) (T:Rad Z 2 a b c β 0 0 θ U W f g) :
    ∃v,HI (fun x=>ch 0 b ‖x-P‖*lg Z (fun _=>1) U P u x+ch b c ‖x-P‖*lg Z θ W P u x) v∧β*b^2*∫ q,u (P+b•om q)^2∂nu≤ v+s*(∫ x,tr a c f P x*u x)^2+t*(∫ x,tr a c g P x*u x)^2 := by
  have := h.continuous; have := h.continuous_fderiv one_ne_zero
  --> this✝ : Continuous u;  this : Continuous (fderiv ℝ u)
  obtain ⟨m,n,hm,cn,em,en⟩ : ∃m n:ℝ→ℝ,(∀t,HasDerivAt m (n t) t)∧Continuous n∧(∀r:ℝ,m r=av fun q=>u (P+r•om q))∧∀r:ℝ,n r=av fun q=>fderiv ℝ u (P+r•om q) (om q) :=
    ⟨_,_,fun t=>(csn.d (by fun_prop) (by fun_prop) (dR h P) t).div_const (4*π),by fun_prop,fun t=>rfl,fun t=>rfl⟩
  have cm := cod hm
  --> cm : Continuous m
  obtain ⟨v1,a1,b1⟩ := piece h P Z le_rfl l0 continuous_const c2 (fun _ _=>zero_le_one) cm cn em en
  --> v1 : ℝ;  a1 : HI (fun x => ch 0 a ‖x - P‖ * lg Z (fun x => 1) U P u x) v1
  --> b1 : 4 * π * pc Z 0 0 a (fun x => 1) U m n + ∫ (q : ℝ × ℝ), pc Z 2 0 a (fun x => 1) U (fun r => u (P + r • om q) - m r) fun r => (fderiv ℝ u (P + r • om q)) (om q) - n r ∂nu ≤ v1
  obtain ⟨v2,a2,b2⟩ := piece h P Z l0 l1 continuous_const c2 (fun _ _=>zero_le_one) cm cn em en
  --> v2 : ℝ;  a2 : HI (fun x => ch a b ‖x - P‖ * lg Z (fun x => 1) U P u x) v2
  --> b2 : 4 * π * pc Z 0 a b (fun x => 1) U m n + ∫ (q : ℝ × ℝ), pc Z 2 a b (fun x => 1) U (fun r => u (P + r • om q) - m r) fun r => (fderiv ℝ u (P + r • om q)) (om q) - n r ∂nu ≤ v2
  obtain ⟨v3,a3,b3⟩ := piece h P Z (l0.trans l1) l2 c1 c3 tp cm cn em en
  --> v3 : ℝ;  a3 : HI (fun x => ch b c ‖x - P‖ * lg Z θ W P u x) v3
  --> b3 : 4 * π * pc Z 0 b c θ W m n + ∫ (q : ℝ × ℝ), pc Z 2 b c θ W (fun r => u (P + r • om q) - m r) fun r => (fderiv ℝ u (P + r • om q)) (om q) - n r ∂nu ≤ v3
  refine ⟨_,((a1.add a2).add a3).cg (fun x=>by unfold ch; clear * - l0 l1; grind) rfl,?_⟩
  --> ⊢ … ≤ v1 + v2 + v3 + … + …
  have F {f:ℝ→ℝ} (k:Continuous f) : ∫ x,tr a c f P x*u x=4*π*∫ r in a..c,r^2*f r*m r := by
    simp only [tr,mul_assoc (ch _ _ _)]
    --> ⊢ ∫ (x : Space), ch a c ‖x - P‖ * (f ‖x - P‖ * u x) = 4 * π * ∫ (r : ℝ) in a..c, r ^ 2 * f r * m r
    rw [(shell P (F:=fun x=>f ‖x-P‖*u x) (H:=fun r q=>r^2*f r*u (P+r•om q)) (by fun_prop) (by fun_prop) (fun r p q=>by rw [om_r P p.le]; ring) l0 (l1.trans l2)).2,←intervalIntegral.integral_const_mul]
    --> ⊢ ∫ (r : ℝ) in a..c, ∫ (q : ℝ × ℝ), r ^ 2 * f r * u (P + r • om q) ∂nu = ∫ (x : ℝ) in a..c, 4 * π * (x ^ 2 * f x * m x)
    congr 1; ext r; rw [integral_const_mul,em,av]; /-> r : ℝ  ⊢ r ^ 2 * f r * ∫ (a : ℝ × ℝ), u (P + r • om a) ∂nu = 4 * π * (r ^ 2 * f r * ((∫ (q : ℝ × ℝ), u (P + r • om q) ∂nu) / (4 * π))) -/ field_simp
  have A := mul_le_mul_of_nonneg_left (S m n hm cn) (show 0≤4*π by positivity)
  --> A : 4 * π * (β * b ^ 2 * m b ^ 2) ≤ 4 * π * (pc Z 0 0 a (fun x => 1) U m n + pc Z 0 a b (fun x => 1) U m n + pc Z 0 b c θ W m n + 4 * π * s * (∫ (r : ℝ) in a..c, r ^ 2 * f r * m r) ^ 2 + 4 * π * t * (∫ (r : ℝ) in a..c, r ^ 2 * g r * m r) ^ 2)
  have B (q) := T _ _ (fun r=>(dR h P r q).fun_sub (hm r)) (by fun_prop)
  simp only [zero_mul,add_zero] at B
  --> B : ∀ (q : ℝ × ℝ), β * b ^ 2 * (u (P + b • om q) - m b) ^ 2 ≤ ((pc Z 2 0 a (fun x => 1) U (fun i => u (P + i • om q) - m i) fun r => (fderiv ℝ u (P + r • om q)) (om q) - n r) + pc Z 2 a b (fun x => 1) U (fun i => u (P + i • om q) - m i) fun r => (fderiv ℝ u (P + r • om q)) (om q) - n r) + pc Z 2 b c θ W (fun i => u (P + i • om q) - m i) fun r => (fderiv ℝ u (P + r • om q)) (om q) - n r
  have C := integral_mono (μ:=nu) (by ni) (by unfold pc; ni) (Pi.le_def.2 B)
  --> C : ∫ (x : ℝ × ℝ), β * b ^ 2 * (u (P + b • om x) - m b) ^ 2 ∂nu ≤ ∫ (x : ℝ × ℝ), ((pc Z 2 0 a (fun x => 1) U (fun i => u (P + i • om x) - m i) fun r => (fderiv ℝ u (P + r • om x)) (om x) - n r) + pc Z 2 a b (fun x => 1) U (fun i => u (P + i • om x) - m i) fun r => (fderiv ℝ u (P + r • om x)) (om x) - n r) + pc Z 2 b c θ W (fun i => u (P + i • om x) - m i) fun r => (fderiv ℝ u (P + r • om x)) (om x) - n r ∂nu
  rw [integral_add (by unfold pc; ni) (by unfold pc; ni),integral_add (by unfold pc; ni) (by unfold pc; ni),integral_const_mul] at C
  have V := nvar (f:=fun q=>u (P+b•om q)) (by fun_prop)
  --> V : ∫ (q : ℝ × ℝ), (u (P + b • om q) - av fun q => u (P + b • om q)) ^ 2 ∂nu = ∫ (q : ℝ × ℝ), u (P + b • om q) ^ 2 ∂nu - 4 * π * (av fun q => u (P + b • om q)) ^ 2
  rw [←em] at V; rw [V] at C
  --> V : ∫ (q : ℝ × ℝ), (u (P + b • om q) - m b) ^ 2 ∂nu = ∫ (q : ℝ × ℝ), u (P + b • om q) ^ 2 ∂nu - 4 * π * m b ^ 2
  rw [F c4,F c5]; /-> ⊢ … ≤ v1 + v2 + v3 + s * (4 * π * ∫ (r : ℝ) in a..c, r ^ 2 * f r * m r) ^ 2 + t * (4 * π * ∫ (r : ℝ) in a..c, r ^ 2 * g r * m r) ^ 2 -/ linarith
lemma first {u d:ℝ→ℝ} (h:∀r,HasDerivAt u (d r) r) (c:Continuous d) {Z L a:ℝ} (k:ℝ) {U:ℝ→ℝ} (cU:Continuous U) (l:0≤ a) (hL:0≤ L) (H:∀r∈Ioo 0 a,r*(k^2-U r)≤2*(k-Z)) : -k*a^2*u a^2≤ pc Z L 0 a (fun _=>1) U u d := by
  have := cod h
  --> this : Continuous u
  refine le_trans (by simp) (cal l (Continuous.continuousOn (by fun_prop)) (fun r _=>((hasDerivAt_pow 2 r).const_mul (-k)).fun_mul ((h r).fun_pow 2)) (by fun_prop) fun r o=>?_)
  --> r : ℝ;  o : r ∈ Ioo 0 a
  --> ⊢ -k * (↑2 * r ^ (2 - 1)) * u r ^ 2 + -k * r ^ 2 * (↑2 * u r ^ (2 - 1) * d r) ≤ r ^ 2 * (fun x => 1) r * d r ^ 2 + (r ^ 2 * U r - 2 * Z * r + L * (fun x => 1) r) * u r ^ 2
  have := mul_le_mul_of_nonneg_left (H r o) (mul_nonneg o.1.le (sq_nonneg (u r)))
  --> this : r * u r ^ 2 * (r * (k ^ 2 - U r)) ≤ r * u r ^ 2 * (2 * (k - Z))
  simp only [Nat.cast_ofNat,Nat.reduceSub]; /-> ⊢ -k * (2 * r ^ 1) * u r ^ 2 + -k * r ^ 2 * (2 * u r ^ 1 * d r) ≤ r ^ 2 * 1 * d r ^ 2 + (r ^ 2 * U r - 2 * Z * r + L * 1) * u r ^ 2 -/ linarith [sq_nonneg (r*(d r+k*u r)),mul_nonneg hL (sq_nonneg (u r))]
lemma hyd {u:Space→ℝ} (h:ContDiff ℝ 1 u) (s:HasCompactSupport u) (P) : 0≤∫ x,(gr u x+(81-2*9/‖x-P‖)*u x^2) := by
  have := h.continuous; have := h.continuous_fderiv one_ne_zero
  --> this✝ : Continuous u;  this : Continuous (fderiv ℝ u)
  have : Continuous (gr u) := by unfold gr pd; fun_prop
  obtain ⟨R,p,k⟩ := s.isBounded.subset_ball_lt 0 P
  --> R : ℝ;  p : 0 < R;  k : tsupport u ⊆ Metric.ball P R
  have z (x) (o:R≤‖x-P‖) : x∉tsupport u := fun m=>not_lt.2 o (mem_ball_iff_norm.1 (k m))
  have I := (lg_i h P 9 le_rfl p.le (θ:=fun _=>1) (U:=fun _=>81) continuous_const continuous_const).2
  --> I : ∫ (x : Space), (fun x => ch 0 R ‖x - P‖ * lg 9 (fun x => 1) (fun x => 81) P u x) x = ∫ (r : ℝ) in 0..R, ∫ (q : ℝ × ℝ), r ^ 2 * 1 * gr u (P + r • om q) + (r ^ 2 * 81 - 2 * 9 * r) * u (P + r • om q) ^ 2 ∂nu
  refine le_trans ?_ (I.symm.trans (integral_congr_ae ?_)).le
  --> ⊢ 0 ≤ ∫ (r : ℝ) in 0..R, ∫ (q : ℝ × ℝ), r ^ 2 * 1 * gr u (P + r • om q) + (r ^ 2 * 81 - 2 * 9 * r) * u (P + r • om q) ^ 2 ∂nu
  · rw [nu_sw (by fun_prop) p.le]; refine integral_nonneg fun q=>?_
    --> q : ℝ × ℝ
    --> ⊢ 0 q ≤ ∫ (r : ℝ) in 0..R, r ^ 2 * 1 * gr u (P + r • om q) + (r ^ 2 * 81 - 2 * 9 * r) * u (P + r • om q) ^ 2
    have F := first (dR h P · q) (by fun_prop) (Z:=9) 9 (U:=fun _=>81) continuous_const p.le le_rfl (by norm_num)
    --> F : -9 * R ^ 2 * u (P + R • om q) ^ 2 ≤ pc 9 0 0 R (fun x => 1) (fun x => 81) (fun r => u (P + r • om q)) fun x => (fderiv ℝ u (P + x • om q)) (om q)
    rw [image_eq_zero_of_notMem_tsupport (z _ (om_r P p.le q).ge)] at F
    --> F : -9 * R ^ 2 * 0 ^ 2 ≤ …
    refine le_trans (by simp) (F.trans (intervalIntegral.integral_mono_on p.le (by ii) (by ii) fun r _=>?_))
    --> r : ℝ;  x✝ : r ∈ Icc 0 R
    --> ⊢ r ^ 2 * (fun x => 1) r * (fun x => (fderiv ℝ u (P + x • om q)) (om q)) r ^ 2 + (r ^ 2 * (fun x => 81) r - 2 * 9 * r + 0 * (fun x => 1) r) * (fun r => u (P + r • om q)) r ^ 2 ≤ …
    simp only [zero_mul,add_zero]; gcongr
    --> ⊢ (fderiv ℝ u (P + r • om q)) (om q) ^ 2 ≤ gr u (P + r • om q)
    rw [frame _ _ q,add_assoc]; /-> ⊢ … ≤ (fderiv ℝ u (P + r • om q)) (om q) ^ 2 + ((fderiv ℝ u (P + r • om q)) (e1 q) ^ 2 + (fderiv ℝ u (P + r • om q)) (e2 q) ^ 2) -/ exact le_add_of_nonneg_right (by positivity)
  --> ⊢ (fun x => ch 0 R ‖x - P‖ * lg 9 (fun x => 1) (fun x => 81) P u x) =ᵐ[volume] fun x => …
  filter_upwards [volume.ae_ne P] with x n
  --> x : Space;  n : x ≠ P
  --> ⊢ ch 0 R ‖x - P‖ * lg 9 (fun x => 1) (fun x => 81) P u x = gr u x + (81 - 2 * 9 / ‖x - P‖) * u x ^ 2
  rcases le_total ‖x-P‖ R with o|o
  --> o : ‖x - P‖ ≤ R
  · simp [ch,lg,o,sub_eq_zero,n]
  --> o : R ≤ ‖x - P‖
  · simp [lg,gr,pd,image_eq_zero_of_notMem_tsupport (z x o),fderiv_of_notMem_tsupport ℝ (z x o)]

end
end
section
open MeasureTheory Real Set Function
noncomputable section
set_option maxHeartbeats 1000000
def Dk (ψ:Cf→ℝ) (i:Fin 9) (k:Fin 3) (x:Cf) : ℝ := fderiv ℝ ψ x (Pi.single i (EuclideanSpace.single k 1))
def kin (ψ:Cf→ℝ) (i:Fin 9) (x:Cf) : ℝ := ∑k,Dk ψ i k x^2
lemma kin_u {ψ:Cf→ℝ} (h:ContDiff ℝ 1 ψ) (i x y) : kin ψ i (update x i y)=gr (fun y=>ψ (update x i y)) y := by
  have this (k) : pd (fun y=>ψ (update x i y)) k y=Dk ψ i k (update x i y) := by
    have := ((h.differentiable one_ne_zero _).hasFDerivAt.comp y (hasFDerivAt_update (𝕜:=ℝ) x (i:=i) y)).fderiv
    --> this : fderiv ℝ (ψ ∘ update x i) y = fderiv ℝ ψ (update x i y) ∘SL ContinuousLinearMap.pi (Pi.single i (ContinuousLinearMap.id ℝ Space))
    unfold pd Dk
    --> ⊢ (fderiv ℝ (fun y => ψ (update x i y)) y) (EuclideanSpace.single k 1) = (fderiv ℝ ψ (update x i y)) (Pi.single i (EuclideanSpace.single k 1))
    erw [this]
    --> ⊢ (fderiv ℝ ψ (update x i y) ∘SL ContinuousLinearMap.pi (Pi.single i (ContinuousLinearMap.id ℝ Space))) (EuclideanSpace.single k 1) = …
    rw [ContinuousLinearMap.comp_apply]; congr 1; funext j
    --> j : Fin 9
    --> ⊢ (ContinuousLinearMap.pi …) (EuclideanSpace.single k 1) j = Pi.single i (EuclideanSpace.single k 1) j
    by_cases e:j=i
    --> e : j = i
    · subst e; /-> this : fderiv ℝ (ψ ∘ update x j) y = fderiv ℝ ψ (update x j y) ∘SL ContinuousLinearMap.pi (Pi.single j (ContinuousLinearMap.id ℝ Space))  ⊢ (ContinuousLinearMap.pi (Pi.single j (ContinuousLinearMap.id ℝ Space))) (EuclideanSpace.single k 1) j = Pi.single j (EuclideanSpace.single k 1) j -/ simp
    --> e : ¬j = i
    · simp [e]
  simp [kin,gr,this,Fin.sum_univ_three]
def vn (r:ℝ×ℝ) (x:Space) : ℝ := 4/‖x-ax (-r.1)‖+1/‖x-ax 0‖+4/‖x-ax r.2‖
def nuc (r:ℝ×ℝ) : List (ℝ×Space) := [(4,ax (-r.1)),(1,ax 0),(4,ax r.2)]
def Mo (r:ℝ×ℝ) := molecule 9 5 (nuc r)
def rep (r:ℝ×ℝ) := nuclearRepulsion (nuc r)
lemma rep_eq {r:ℝ×ℝ} (a:0< r.1) (b:0< r.2) : rep r=4/r.1+4/r.2+16/(r.1+r.2) := by
  simp [rep,nuc,nuclearRepulsion,axa,abs_of_pos a,abs_of_pos b,abs_of_neg (show -r.1-r.2<0 by linarith)]; /-> ⊢ 4 / r.1 + 4 * 4 / (r.2 + r.1) + 4 / r.2 = 4 / r.1 + 4 / r.2 + 16 / (r.1 + r.2) -/ ring
lemma kin_s (r ψ x) : kinetic (Mo r).mass ψ x=∑i,1/2*kin ψ i x := by
  simp only [kinetic,Mo,molecule,kin,Dk,Finset.mul_sum]; congr! 2; /-> x✝¹ : Fin 9;  a✝¹ : x✝¹ ∈ Finset.univ;  x✝ : Fin 3;  a✝ : x✝ ∈ Finset.univ  ⊢ (fderiv ℝ ψ x) (Pi.single x✝¹ (EuclideanSpace.single x✝ 1)) ^ 2 / (2 * 1) = 1 / 2 * (fderiv ℝ ψ x) (Pi.single x✝¹ (EuclideanSpace.single x✝ 1)) ^ 2 -/ ring
lemma ham {r} {ψ:Cf→ℝ} {K A:Fin 9→ℝ} {w:Fin 9→ Fin 9→ℝ} {N} (k:∀i,HI (kin ψ i) (K i)) (a:∀i,HI (fun x:Cf=>vn r (x i)*ψ x^2) (A i)) (b:∀i j,HI (fun x:Cf=>1/‖x i-x j‖*ψ x^2) (w i j)) (n:HI (fun x=>ψ x^2) N) : HI (fun x=>kinetic (Mo r).mass ψ x+(Mo r).potential x*ψ x^2) (∑i,(1/2*K i-A i)+1/2*∑i,∑j,w i j+rep r*N) := by
  refine (((HI.sum _ fun i _=>((k i).mul _).sub (a i)).add ((HI.sum _ fun i _=>HI.sum _ fun j _=>b i j).mul _)).add (n.mul _)).cg (fun x=>?_) rfl
  --> x : Cf
  --> ⊢ … = ∑ i, (1 / 2 * kin ψ i x - vn r (x i) * ψ x ^ 2) + 1 / 2 * ∑ i, ∑ i_1, 1 / ‖x i - x i_1‖ * ψ x ^ 2 + rep r * ψ x ^ 2
  have e (i j:Fin 9) : 1/‖x i-x j‖=(if j< i then 1/‖x i-x j‖ else 0)+(if i< j then 1/‖x j-x i‖ else 0) := by
    rcases lt_trichotomy i j with h|h|h
    --> h : i < j
    · simp [h,h.not_gt,norm_sub_rev]
    --> h : i = j
    · simp [h]
    --> h : j < i
    · simp [h,h.not_gt]
  have : ∑i,∑j,1/‖x i-x j‖=2*∑i,∑j∈Finset.Iio i,1/‖x i-x j‖ := by
    rw [Finset.sum_congr rfl fun i _=>Finset.sum_congr rfl fun j _=>e i j]
    --> ⊢ ∑ i, ∑ j, ((if j < i then 1 / ‖x i - x j‖ else 0) + if i < j then 1 / ‖x j - x i‖ else 0) = 2 * ∑ i, ∑ j < i, 1 / ‖x i - x j‖
    simp only [Finset.sum_add_distrib]
    --> ⊢ ((∑ x_1, ∑ x_2, if x_2 < x_1 then 1 / ‖x x_1 - x x_2‖ else 0) + ∑ x_1, ∑ x_2, if x_1 < x_2 then 1 / ‖x x_2 - x x_1‖ else 0) = 2 * ∑ i, ∑ j < i, 1 / ‖x i - x j‖
    rw [Finset.sum_comm (f:=fun i j=>if i< j then 1/‖x j-x i‖ else 0)]
    --> ⊢ (… + ∑ y, ∑ x_1, if x_1 < y then 1 / ‖x y - x x_1‖ else 0) = 2 * ∑ i, ∑ j < i, 1 / ‖x i - x j‖
    simp only [←Finset.sum_filter,Finset.filter_gt_eq_Iio,two_mul]
  have p : (Mo r).potential x=∑i,(∑j∈Finset.Iio i,1/‖x i-x j‖-vn r (x i))+rep r := by
    simp [Mo,molecule,coulomb,rep,nuc,vn,add_assoc]
  simp only [kin_s,p,Finset.sum_sub_distrib,←Finset.sum_mul,this]; /-> ⊢ ∑ i, 1 / 2 * kin ψ i x + (∑ x_1, ∑ j < x_1, 1 / ‖x x_1 - x j‖ - ∑ x_1, vn r (x x_1) + rep r) * ψ x ^ 2 = ∑ i, 1 / 2 * kin ψ i x - (∑ x_1, vn r (x x_1)) * ψ x ^ 2 + 1 / 2 * ((2 * ∑ x_1, ∑ j < x_1, 1 / ‖x x_1 - x j‖) * ψ x ^ 2) + rep r * ψ x ^ 2 -/ ring
structure St (ψ:Cf→ℝ) : Prop where
  d : ContDiff ℝ 1 ψ
  s : HasCompactSupport ψ
section
variable {ψ:Cf→ℝ} (h:St ψ)
include h
lemma St.c2 : Continuous fun x=>ψ x^2 := h.d.continuous.pow 2
lemma St.s2 : HasCompactSupport fun x=>ψ x^2 := h.s.comp_left (g:=fun x:ℝ=>x^2) (by simp)
lemma St.n : Integrable fun x=>ψ x^2 := h.c2.integrable_of_hasCompactSupport h.s2
lemma St.k (i) : Integrable (kin ψ i) := integrable_finsetSum _ fun k _=>Continuous.integrable_of_hasCompactSupport (((h.d.continuous_fderiv one_ne_zero).clm_apply continuous_const).pow 2) ((h.s.fderiv_apply ℝ _).comp_left (g:=fun x:ℝ=>x^2) (by simp))
lemma St.ud (x i) : ContDiff ℝ 1 fun y=>ψ (update x i y) := h.d.comp (contDiff_update 1 x i)
lemma St.us (x i) : HasCompactSupport fun y=>ψ (update x i y) := h.s.comp_isClosedEmbedding (isClosedEmbedding_update x i)
lemma St.v (r i) : ∃A,HI (fun x:Cf=>vn r (x i)*ψ x^2) A∧-41*(∫ x,ψ x^2)≤1/2*(∫ x,kin ψ i x)-A := by
  have a (p) := hi (int_en h.c2 h.s2 i (ax p))
  --> a : ∀ (p : ℝ), HI (fun x => 1 / ‖x i - ax p‖ * ψ x ^ 2) (∫ (x : Cf), 1 / ‖x i - ax p‖ * ψ x ^ 2)
  have b (p) := slice_nn (((hi (h.k i)).add ((hi h.n).mul 81)).sub ((a p).mul 18)) i fun x=>by
    --> p : ℝ;  x : Fin 9 → Space
    --> ⊢ 0 ≤ ∫ (y : Space), kin ψ i (update x i y) + 81 * ψ (update x i y) ^ 2 - 18 * (1 / ‖update x i y i - ax p‖ * ψ (update x i y) ^ 2)
    refine (hyd (h.ud x i) (h.us x i) (ax p)).trans_eq ?_
    --> ⊢ ∫ (x_1 : Space), gr (fun y => ψ (update x i y)) x_1 + (81 - 2 * 9 / ‖x_1 - ax p‖) * ψ (update x i x_1) ^ 2 = …
    congr 1; funext y; simp only [kin_u h.d,update_self]; /-> y : Space  ⊢ gr (fun y => ψ (update x i y)) y + (81 - 2 * 9 / ‖y - ax p‖) * ψ (update x i y) ^ 2 = gr (fun y => ψ (update x i y)) y + 81 * ψ (update x i y) ^ 2 - 18 * (1 / ‖y - ax p‖ * ψ (update x i y) ^ 2) -/ ring
  --> b : ∀ (p : ℝ), 0 ≤ ((∫ (x : Cf), kin ψ i x) + 81 * ∫ (x : Cf), ψ x ^ 2) - 18 * ∫ (x : Cf), 1 / ‖x i - ax p‖ * ψ x ^ 2
  refine ⟨_,((((a (-r.1)).mul 4).add (a 0)).add ((a r.2).mul 4)).cg (fun x=>by unfold vn; ring) rfl,?_⟩
  --> ⊢ -41 * ∫ (x : Cf), ψ x ^ 2 ≤ (1 / 2 * ∫ (x : Cf), kin ψ i x) - (((4 * ∫ (x : Cf), 1 / ‖x i - ax (-r.1)‖ * ψ x ^ 2) + ∫ (x : Cf), 1 / ‖x i - ax 0‖ * ψ x ^ 2) + 4 * ∫ (x : Cf), 1 / ‖x i - ax r.2‖ * ψ x ^ 2)
  linarith [b (-r.1),b 0,b r.2,(hi h.n).nn fun _=>sq_nonneg _]
lemma St.e (i j) : Integrable fun x:Cf=>1/‖x i-x j‖*ψ x^2 := by
  by_cases e:i=j
  --> e : i = j
  · simp [e]
  --> e : ¬i = j
  · exact int_ee h.c2 h.s2 e
lemma St.en (r) : Integrable (fun x=>kinetic (Mo r).mass ψ x+(Mo r).potential x*ψ x^2)∧(rep r-369)*(∫ x,ψ x^2)≤(Mo r).energy ψ := by
  choose A a b using h.v r
  --> A : Fin 9 → ℝ;  a : ∀ (i : Fin 9), HI (fun x => vn r (x i) * ψ x ^ 2) (A i)
  --> b : ∀ (i : Fin 9), -41 * ∫ (x : Cf), ψ x ^ 2 ≤ (1 / 2 * ∫ (x : Cf), kin ψ i x) - A i
  have H := ham (fun i=>hi (h.k i)) a (fun i j=>hi (h.e i j)) (hi h.n)
  --> H : HI (fun x => kinetic (Mo r).mass ψ x + (Mo r).potential x * ψ x ^ 2) ((∑ i, ((1 / 2 * ∫ (x : Cf), kin ψ i x) - A i) + 1 / 2 * ∑ i, ∑ j, ∫ (x : Cf), 1 / ‖x i - x j‖ * ψ x ^ 2) + rep r * ∫ (x : Cf), ψ x ^ 2)
  refine ⟨H.1,le_of_le_of_eq ?_ H.2.symm⟩
  --> ⊢ (rep r - 369) * ∫ (x : Cf), ψ x ^ 2 ≤ (∑ i, ((1 / 2 * ∫ (x : Cf), kin ψ i x) - A i) + 1 / 2 * ∑ i, ∑ j, ∫ (x : Cf), 1 / ‖x i - x j‖ * ψ x ^ 2) + rep r * ∫ (x : Cf), ψ x ^ 2
  have := Finset.sum_le_sum (s:=.univ) fun i _=>b i
  --> this : ∑ i, -41 * ∫ (x : Cf), ψ x ^ 2 ≤ ∑ i, ((1 / 2 * ∫ (x : Cf), kin ψ i x) - A i)
  rw [Fin.sum_const,nsmul_eq_mul] at this; push_cast at this
  --> this : 9 * (-41 * ∫ (x : Cf), ψ x ^ 2) ≤ ∑ i, ((1 / 2 * ∫ (x : Cf), kin ψ i x) - A i)
  have : 0≤∑i,∑j,∫ x:Cf,1/‖x i-x j‖*ψ x^2 := by positivity
  linarith
end
lemma st {r ψ} (h:(Mo r).IsState ψ) : St ψ := ⟨h.1.of_le (by simp),h.2.1⟩
lemma vari (r) {ψ:Cf→ℝ} (d:ContDiff ℝ (⊤:ℕ∞) ψ) (s:HasCompactSupport ψ) (p:Pauli 5 ψ) : energyAt r*(∫ x,ψ x^2)≤(Mo r).energy ψ := by
  have h : St ψ := ⟨d.of_le (by simp),s⟩
  rcases ((hi h.n).nn fun _=>sq_nonneg _).eq_or_lt with e|e
  --> e : 0 = ∫ (x : Cf), ψ x ^ 2
  · simpa [←e] using (h.en r).2
  --> e : 0 < ∫ (x : Cf), ψ x ^ 2
  obtain ⟨c,hc⟩ : ∃c:ℝ,c^2=(∫ x,ψ x^2)⁻¹ := ⟨_,sq_sqrt (by positivity)⟩
  rw [←le_div_iff₀ e,div_eq_inv_mul,←hc]
  --> ⊢ energyAt r ≤ c ^ 2 * (Mo r).energy ψ
  refine csInf_le (s:=(Mo r).energy '' {ψ|(Mo r).IsState ψ}) ⟨rep r-369,?_⟩ ⟨fun x=>c*ψ x,⟨by fun_prop,s.mul_left,fun i j a b x=>by simp [p i j a b x],?_⟩,?_⟩
  --> ⊢ rep r - 369 ∈ lowerBounds ((Mo r).energy '' {ψ | (Mo r).IsState ψ})
  · rintro _ ⟨f,k,rfl⟩; /-> f : (Fin 9 → Space) → ℝ;  k : f ∈ {ψ | (Mo r).IsState ψ}  ⊢ rep r - 369 ≤ (Mo r).energy f -/ simpa [k.2.2.2] using ((st k).en r).2
  --> ⊢ ∫ (x : Fin 9 → Space), (fun x => c * ψ x) x ^ 2 = 1
  · simp [mul_pow,integral_const_mul,hc,e.ne']
  --> ⊢ ((Mo r).energy fun x => c * ψ x) = c ^ 2 * (Mo r).energy ψ
  · unfold Particles.energy; rw [←integral_const_mul]; congr 1; funext x
    --> x : Fin 9 → Space
    --> ⊢ kinetic (Mo r).mass (fun x => c * ψ x) x + (Mo r).potential x * (fun x => c * ψ x) x ^ 2 = c ^ 2 * (kinetic (Mo r).mass ψ x + (Mo r).potential x * ψ x ^ 2)
    simp [kinetic,fderiv_const_mul (h.d.differentiable one_ne_zero x),mul_pow,mul_div_assoc,←Finset.mul_sum]; /-> ⊢ c ^ 2 * ∑ i, ∑ i_1, (fderiv ℝ ψ x) (Pi.single i (EuclideanSpace.single i_1 1)) ^ 2 / (2 * (Mo r).mass i) + (Mo r).potential x * (c ^ 2 * ψ x ^ 2) = c ^ 2 * (∑ i, ∑ k, (fderiv ℝ ψ x) (Pi.single i (EuclideanSpace.single k 1)) ^ 2 / (2 * (Mo r).mass i) + (Mo r).potential x * ψ x ^ 2) -/ ring
lemma scl {b F:Cf→ℝ} {v} (c:Continuous b) (s:HasCompactSupport b) (h:HI F v) : ∃g:ℝ→ℝ,Continuous g∧g 0=b 0*v∧∀t:ℝ,HI (fun x=>b (t•x)*F x) (g t) := by
  obtain ⟨C,k⟩ := c.bounded_above_of_compact_support s
  --> C : ℝ;  k : ∀ (x : Cf), ‖b x‖ ≤ C
  have i (t:ℝ) : Integrable fun x=>b (t•x)*F x := h.1.bdd_mul (Continuous.aestronglyMeasurable (by fun_prop)) (.of_forall fun x=>k _)
  refine ⟨_,?_,?_,fun t=>hi (i t)⟩
  --> ⊢ Continuous fun t => ∫ (x : Cf), b (t • x) * F x
  · exact continuous_of_dominated (fun t=>(i t).1) (fun t=>.of_forall fun x=>by rw [norm_mul]; gcongr; exact k _) (h.1.norm.const_mul C) (.of_forall fun x=>by fun_prop)
  --> ⊢ ∫ (x : Cf), b (0 • x) * F x = b 0 * v
  · simp [integral_const_mul,h.2]
lemma vari2 {r} {ψ:Cf→ℝ} (d:ContDiff ℝ (⊤:ℕ∞) ψ) (p:Pauli 5 ψ) {N E} (n:HI (fun x=>ψ x^2) N) (k:∀i,Integrable (kin ψ i)) (e:HI (fun x=>kinetic (Mo r).mass ψ x+(Mo r).potential x*ψ x^2) E) : energyAt r*N≤ E := by
  obtain ⟨b,bd,bs,b0,bp⟩ : ∃b:Cf→ℝ,ContDiff ℝ (⊤:ℕ∞) b∧HasCompactSupport b∧b 0=1∧∀(σ:Equiv.Perm (Fin 9)) (x:Cf),b (x∘σ)=b x := by
    let B : ContDiffBump (0:Space) := ⟨1,2,one_pos,one_lt_two⟩
    refine ⟨fun x=>∏i,B (x i),contDiff_prod fun i _=>B.contDiff.comp (by fun_prop),.intro (isCompact_univ_pi fun _=>B.hasCompactSupport) fun x h=>?_,Finset.prod_eq_one fun _ _=>B.one_of_mem_closedBall (by simp [B]),fun σ x=>Equiv.prod_comp σ fun i=>B (x i)⟩
    --> x : Cf;  h : x ∉ univ.pi fun x => tsupport ↑B  ⊢ ∏ i, ↑B (x i) = 0
    contrapose! h; /-> h : ∏ i, ↑B (x i) ≠ 0  ⊢ x ∈ univ.pi fun x => tsupport ↑B -/ exact fun i _=>subset_tsupport _ (Finset.prod_ne_zero_iff.1 h i (by simp))
  have B : St b := ⟨bd.of_le (by simp),bs⟩
  have cf := B.d.continuous_fderiv one_ne_zero
  --> cf : Continuous (fderiv ℝ b)
  obtain ⟨g1,c1,z1,h1⟩ := scl B.c2 B.s2 n
  --> g1 : ℝ → ℝ;  c1 : Continuous g1;  z1 : g1 0 = b 0 ^ 2 * N
  --> h1 : ∀ (t : ℝ), HI (fun x => b (t • x) ^ 2 * ψ x ^ 2) (g1 t)
  obtain ⟨g2,c2,z2,h2⟩ := scl B.c2 B.s2 e
  --> g2 : ℝ → ℝ;  c2 : Continuous g2;  z2 : g2 0 = b 0 ^ 2 * E
  --> h2 : ∀ (t : ℝ), HI (fun x => b (t • x) ^ 2 * (kinetic (Mo r).mass ψ x + (Mo r).potential x * ψ x ^ 2)) (g2 t)
  obtain ⟨g3,c3,-,h3⟩ := scl B.c2 B.s2 ((HI.sum _ fun i _=>(hi (k i)).mul _).cg (kin_s r ψ) rfl)
  --> g3 : ℝ → ℝ;  c3 : Continuous g3
  --> h3 : ∀ (t : ℝ), HI (fun x => b (t • x) ^ 2 * kinetic (Mo r).mass ψ x) (g3 t)
  obtain ⟨g4,c4,-,h4⟩ := scl (b:=kinetic (Mo r).mass b) (by unfold kinetic; fun_prop) ((bs.fderiv ℝ).mono fun x a z=>a (by simp [kinetic,z])) n
  --> g4 : ℝ → ℝ;  c4 : Continuous g4
  --> h4 : ∀ (t : ℝ), HI (fun x => kinetic (Mo r).mass b (t • x) * ψ x ^ 2) (g4 t)
  have : Ioi 0⊆{t:ℝ|energyAt r*g1 t≤ g2 t+t*g3 t+(t+t^2)*g4 t} := fun t (l:0< t)=>by
    --> t : ℝ;  l : 0 < t  ⊢ t ∈ {t | energyAt r * g1 t ≤ g2 t + t * g3 t + (t + t ^ 2) * g4 t}
    have D : ContDiff ℝ (⊤:ℕ∞) fun x=>b (t•x)*ψ x := by fun_prop
    have S : HasCompactSupport fun x=>b (t•x)*ψ x := (bs.comp_smul l.ne').mul_right
    have v := vari r D S fun i j a c x=>by
      --> i j : Fin 9;  a : i ≠ j;  c : ↑i < 5 ↔ ↑j < 5;  x : Fin 9 → Space
      --> ⊢ b (t • x ∘ ⇑(Equiv.swap i j)) * ψ (x ∘ ⇑(Equiv.swap i j)) = -(b (t • x) * ψ x)
      have : b (t•x∘Equiv.swap i j)=b (t•x) := bp _ (t•x)
      simp [p i j a c x,this]
    --> v : energyAt r * ∫ (x : Cf), (b (t • x) * ψ x) ^ 2 ≤ (Mo r).energy fun x => b (t • x) * ψ x
    simp only [mul_pow,(h1 t).2] at v
    --> v : energyAt r * g1 t ≤ (Mo r).energy fun x => b (t • x) * ψ x
    refine v.trans ((hi (St.en ⟨D.of_le (by simp),S⟩ r).1).le (((h2 t).add ((h3 t).mul _)).add ((h4 t).mul _)) fun x=>?_)
    --> x : Fin 9 → Space
    --> ⊢ kinetic (Mo r).mass (fun x => b (t • x) * ψ x) x + (Mo r).potential x * (b (t • x) * ψ x) ^ 2 ≤ b (t • x) ^ 2 * (kinetic (Mo r).mass ψ x + (Mo r).potential x * ψ x ^ 2) + t * (b (t • x) ^ 2 * kinetic (Mo r).mass ψ x) + (t + t ^ 2) * (kinetic (Mo r).mass b (t • x) * ψ x ^ 2)
    have f (v) : fderiv ℝ (fun x=>b (t•x)*ψ x) x v=b (t•x)*fderiv ℝ ψ x v+ψ x*(t*fderiv ℝ b (t•x) v) := by
      erw [(((B.d.differentiable one_ne_zero _).hasFDerivAt.comp x ((hasFDerivAt_id x).const_smul t)).mul (d.differentiable (by simp) x).hasFDerivAt).fderiv]; /-> ⊢ ((b ∘ (t • id)) x • fderiv ℝ ψ x + ψ x • fderiv ℝ b ((t • id) x) ∘SL (t • ContinuousLinearMap.id ℝ (Fin 9 → Space))) v = … -/ simp
    have : kinetic (Mo r).mass (fun x=>b (t•x)*ψ x) x≤(1+t)*b (t•x)^2*kinetic (Mo r).mass ψ x+(t+t^2)*ψ x^2*kinetic (Mo r).mass b (t•x) := by
      simp only [kinetic,Finset.mul_sum,←Finset.sum_add_distrib,f,Mo,molecule]
      --> ⊢ ∑ x_1, ∑ k, (b (t • x) * (fderiv ℝ ψ x) (Pi.single x_1 (EuclideanSpace.single k 1)) + ψ x * (t * (fderiv ℝ b (t • x)) (Pi.single x_1 (EuclideanSpace.single k 1)))) ^ 2 / (2 * 1) ≤ ∑ x_1, ∑ x_2, ((1 + t) * b (t • x) ^ 2 * ((fderiv ℝ ψ x) (Pi.single x_1 (EuclideanSpace.single x_2 1)) ^ 2 / (2 * 1)) + (t + t ^ 2) * ψ x ^ 2 * ((fderiv ℝ b (t • x)) (Pi.single x_1 (EuclideanSpace.single x_2 1)) ^ 2 / (2 * 1)))
      refine Finset.sum_le_sum fun i _=>Finset.sum_le_sum fun k _=>?_
      --> i : Fin 9;  x✝¹ : i ∈ Finset.univ;  k : Fin 3;  x✝ : k ∈ Finset.univ
      --> ⊢ (b (t • x) * (fderiv ℝ ψ x) (Pi.single i (EuclideanSpace.single k 1)) + ψ x * (t * (fderiv ℝ b (t • x)) (Pi.single i (EuclideanSpace.single k 1)))) ^ 2 / (2 * 1) ≤ (1 + t) * b (t • x) ^ 2 * ((fderiv ℝ ψ x) (Pi.single i (EuclideanSpace.single k 1)) ^ 2 / (2 * 1)) + (t + t ^ 2) * ψ x ^ 2 * ((fderiv ℝ b (t • x)) (Pi.single i (EuclideanSpace.single k 1)) ^ 2 / (2 * 1))
      have := mul_nonneg l.le (sq_nonneg (b (t•x)*Dk ψ i k x-ψ x*Dk b i k (t•x)))
      --> this : 0 ≤ t * (b (t • x) * Dk ψ i k x - ψ x * Dk b i k (t • x)) ^ 2
      unfold Dk at this; /-> this : 0 ≤ t * (b (t • x) * (fderiv ℝ ψ x) (Pi.single i (EuclideanSpace.single k 1)) - ψ x * (fderiv ℝ b (t • x)) (Pi.single i (EuclideanSpace.single k 1))) ^ 2 -/ linarith
    linarith
  simpa [z1,z2,b0] using closure_minimal this (isClosed_le (by fun_prop) (by fun_prop)) (show (0:ℝ)∈_ by simp)
abbrev Pm := Equiv.Perm (Fin 9)
def SG : Finset Pm := @Finset.filter _ (fun σ=>∀i,(σ i).val/5=i.val/5) (Classical.decPred _) (@Finset.univ _ (Fintype.ofFinite _))
lemma mSG {σ} : σ∈SG↔∀i,(σ i).val/5=i.val/5 := by simp only [SG,Finset.mem_filter,Finset.mem_univ,true_and]
attribute [irreducible] SG
def sg (σ:Pm) : ℝ := ((Equiv.Perm.sign σ:ℤ):ℝ)
lemma sg2 (σ) : sg σ*sg σ=1 := by unfold sg; rcases Int.units_eq_one_or (Equiv.Perm.sign σ) with h|h <;> simp [h]
lemma sgs (σ) {i j} (n:i≠j) : sg (σ*Equiv.swap i j)=-sg σ := by simp [sg,n]
lemma SGs {σ} (h:σ∈SG) {i j:Fin 9} (e:i.val/5=j.val/5) : σ*Equiv.swap i j∈SG := by
  rw [mSG] at *; intro l; rw [Equiv.Perm.mul_apply,h]; /-> h : ∀ (i : Fin 9), ↑(σ i) / 5 = ↑i / 5;  l : Fin 9  ⊢ ↑((Equiv.swap i j) l) / 5 = ↑l / 5 -/ grind
def sla (φ:Fin 9→ Space→ℝ) (x:Cf) : ℝ := ∑σ∈SG,sg σ*∏i,φ (σ i) (x i)
lemma sla_p (φ) : Pauli 5 (sla φ) := by
  intro i j n e x
  --> i j : Fin 9;  n : i ≠ j;  e : ↑i < 5 ↔ ↑j < 5;  x : Fin 9 → Space
  --> ⊢ sla φ (x ∘ ⇑(Equiv.swap i j)) = -sla φ x
  have e : i.val/5=j.val/5 := by omega
  unfold sla; rw [←Finset.sum_neg_distrib]
  --> ⊢ ∑ σ ∈ SG, sg σ * ∏ i_1, φ (σ i_1) ((x ∘ ⇑(Equiv.swap i j)) i_1) = ∑ x_1 ∈ SG, -(sg x_1 * ∏ i, φ (x_1 i) (x i))
  refine Finset.sum_nbij' (·*Equiv.swap i j) (·*Equiv.swap i j) (fun _ h=>SGs h e) (fun _ h=>SGs h e) (by simp) (by simp) fun σ _=>?_
  --> σ : Pm;  x✝ : σ ∈ SG  ⊢ … = -(sg (σ * Equiv.swap i j) * ∏ i_1, φ ((σ * Equiv.swap i j) i_1) (x i_1))
  rw [sgs σ n,←Equiv.prod_comp (Equiv.swap i j)]; /-> ⊢ sg σ * ∏ i_1, φ (σ ((Equiv.swap i j) i_1)) ((x ∘ ⇑(Equiv.swap i j)) ((Equiv.swap i j) i_1)) = -(-sg σ * …) -/ simp
lemma pm2 {σ τ:Pm} {i j} (h:∀l,l≠i→ l≠j→σ l=τ l) : τ=σ∨τ=σ*Equiv.swap i j := by
  have a := σ.injective; have b := τ.injective
  obtain ⟨u,hu⟩ := σ.surjective (τ i)
  obtain ⟨v,hv⟩ := σ.surjective (τ j)
  have : u=i∨u=j := by have := h u; have := @b u i; grind
  have : v=i∨v=j := by have := h v; have := @b v j; grind
  have := @b i j
  by_cases e:u=i
  · left; refine Equiv.ext fun l=>?_; grind
  · right; refine Equiv.ext fun l=>?_; rw [Equiv.Perm.mul_apply]; grind
lemma sc1 {ι} {s:Finset ι} {f g:ι→ℝ} (h:∀i∈s,f i=g i) : s.sum f=s.sum g := Finset.sum_congr rfl h
macro "sc" : tactic => `(tactic| repeat ((with_reducible apply sc1); intro _ _))
lemma slater {r} {φ:Fin 9→ Space→ℝ} (d:∀a,ContDiff ℝ (⊤:ℕ∞) (φ a)) {S T A:Fin 9→ Fin 9→ℝ} {W:Fin 9→ Fin 9→ Fin 9→ Fin 9→ℝ}
    (s:∀a b,HI (fun x=>φ a x*φ b x) (S a b)) (t:∀a b,HI (fun x=>∑k,pd (φ a) k x*pd (φ b) k x) (T a b)) (v:∀a b,HI (fun x=>vn r x*(φ a x*φ b x)) (A a b))
    (w:∀a b c e,HI (fun x:Space×Space=>(φ a x.1*φ b x.1)*((φ c x.2*φ e x.2)*(1/‖x.1-x.2‖))) (W a b c e)) (s1:∀a,S a a=1) (s0:∀a b:Fin 9,a.val/5=b.val/5→ a≠b→ S a b=0) :
    energyAt r≤∑a,(1/2*T a a-A a a)+1/2*∑a,∑b,(W a a b b-if a.val/5=b.val/5 then W a b b a else 0)+rep r := by
  have D : ContDiff ℝ (⊤:ℕ∞) (sla φ) := ContDiff.sum fun σ _=>contDiff_const.mul (contDiff_prod fun i _=>(d _).comp (by fun_prop))
  have Z {σ τ} (a:σ∈SG) (b:τ∈SG) {u:Finset (Fin 9)} (h:∏l∈u,S (σ l) (τ l)≠0) (l) (m:l∈u) : σ l=τ l := by
    by_contra n; /-> n : ¬σ l = τ l  ⊢ False -/ exact h (Finset.prod_eq_zero m (s0 _ _ (by rw [mSG.1 a,mSG.1 b]) n))
  have Q (x) : sla φ x^2=∑σ∈SG,∑τ∈SG,sg σ*sg τ*∏l,(φ (σ l) (x l)*φ (τ l) (x l)) := by
    rw [sq,sla,Finset.sum_mul_sum]; sc; rw [Finset.prod_mul_distrib]; /-> i✝¹ : Pm;  a✝¹ : i✝¹ ∈ SG;  i✝ : Pm;  a✝ : i✝ ∈ SG  ⊢ (sg i✝¹ * ∏ i, φ (i✝¹ i) (x i)) * (sg i✝ * ∏ i, φ (i✝ i) (x i)) = sg i✝¹ * sg i✝ * ((∏ x_1, φ (i✝¹ x_1) (x x_1)) * ∏ x_1, φ (i✝ x_1) (x x_1)) -/ ring
  have H {f:Pm→ Pm→ Cf→ℝ} {v:Pm→ Pm→ℝ} (h:∀σ τ,HI (f σ τ) (v σ τ)) := HI.sum SG fun σ _=>HI.sum SG fun τ _=>(h σ τ).mul (sg σ*sg τ)
  --> H : ∀ {f : Pm → Pm → Cf → ℝ} {v : Pm → Pm → ℝ}, (∀ (σ τ : Pm), HI (f σ τ) (v σ τ)) → HI (fun x => ∑ i ∈ SG, ∑ i_1 ∈ SG, sg i * sg i_1 * f i i_1 x) (∑ i ∈ SG, ∑ i_1 ∈ SG, sg i * sg i_1 * v i i_1)
  have O (M:Fin 9→ Fin 9→ℝ) (i) : ∑σ∈SG,M (σ i) (σ i)=∑σ∈SG,∑τ∈SG,sg σ*sg τ*(M (σ i) (τ i)*∏l∈Finset.univ.erase i,S (σ l) (τ l)) := by
    refine Finset.sum_congr rfl fun σ a=>?_
    --> σ : Pm;  a : σ ∈ SG
    --> ⊢ M (σ i) (σ i) = ∑ τ ∈ SG, sg σ * sg τ * (M (σ i) (τ i) * ∏ l ∈ Finset.univ.erase i, S (σ l) (τ l))
    rw [Finset.sum_eq_single_of_mem σ a]
    --> ⊢ M (σ i) (σ i) = sg σ * sg σ * (M (σ i) (σ i) * ∏ l ∈ Finset.univ.erase i, S (σ l) (σ l))
    · simp [sg2,s1]
    --> ⊢ ∀ b ∈ SG, b ≠ σ → sg σ * sg b * (M (σ i) (b i) * ∏ l ∈ Finset.univ.erase i, S (σ l) (b l)) = 0
    intro τ b n; by_contra z
    --> τ : Pm;  b : τ ∈ SG;  n : τ ≠ σ
    --> z : ¬sg σ * sg τ * (M (σ i) (τ i) * ∏ l ∈ Finset.univ.erase i, S (σ l) (τ l)) = 0  ⊢ False
    have := pm2 (i:=i) (j:=i) fun l m _=>Z a b (right_ne_zero_of_mul (right_ne_zero_of_mul z)) l (by simp [m])
    --> this : τ = σ ∨ τ = σ * Equiv.swap i i
    simp [n,←Equiv.Perm.one_def] at this
  have N : HI (fun x=>sla φ x^2) (∑σ∈SG,1) := (H fun σ τ=>prod0 fun l=>s (σ l) (τ l)).cg Q (by
    --> ⊢ ∑ σ ∈ SG, 1 = ∑ i ∈ SG, ∑ i_1 ∈ SG, sg i * sg i_1 * ∏ i_2, S (i i_2) (i_1 i_2)
    have := O S 0; simp only [s1] at this; rw [this]; sc; /-> this : ∑ x ∈ SG, 1 = ∑ σ ∈ SG, ∑ τ ∈ SG, sg σ * sg τ * (S (σ 0) (τ 0) * ∏ l ∈ Finset.univ.erase 0, S (σ l) (τ l));  i✝¹ : Pm;  a✝¹ : i✝¹ ∈ SG;  i✝ : Pm;  a✝ : i✝ ∈ SG  ⊢ sg i✝¹ * sg i✝ * (S (i✝¹ 0) (i✝ 0) * ∏ l ∈ Finset.univ.erase 0, S (i✝¹ l) (i✝ l)) = sg i✝¹ * sg i✝ * ∏ i, S (i✝¹ i) (i✝ i) -/ rw [pr1 _ 0])
  have V (i) : HI (fun x:Cf=>vn r (x i)*sla φ x^2) _ := (H fun σ τ=>prod1 (fun l=>s (σ l) (τ l)) i (v (σ i) (τ i))).cg (fun x=>by
    --> i : Fin 9;  x : Cf
    --> ⊢ vn r (x i) * sla φ x ^ 2 = ∑ i_1 ∈ SG, ∑ i_2 ∈ SG, sg i_1 * sg i_2 * (vn r (x i) * (φ (i_1 i) (x i) * φ (i_2 i) (x i)) * ∏ l ∈ Finset.univ.erase i, φ (i_1 l) (x l) * φ (i_2 l) (x l))
    simp only [Q,Finset.mul_sum]; sc; rw [pr1 _ i]; ring) (O A i)
  --> V : ∀ (i : Fin 9), HI (fun x => vn r (x i) * sla φ x ^ 2) (∑ σ ∈ SG, A (σ i) (σ i))
  have K (i) : HI (kin (sla φ) i) _ := (H fun σ τ=>prod1 (fun l=>s (σ l) (τ l)) i (t (σ i) (τ i))).cg (fun x=>by
    --> i : Fin 9;  x : Cf
    --> ⊢ kin (sla φ) i x = ∑ i_1 ∈ SG, ∑ i_2 ∈ SG, sg i_1 * sg i_2 * ((∑ k, pd (φ (i_1 i)) k (x i) * pd (φ (i_2 i)) k (x i)) * ∏ l ∈ Finset.univ.erase i, φ (i_1 l) (x l) * φ (i_2 l) (x l))
    have e := kin_u (D.of_le (by simp)) i x (x i)
    --> e : kin (sla φ) i (update x i (x i)) = gr (fun y => sla φ (update x i y)) (x i)
    have f (y) : sla φ (update x i y)=∑σ∈SG,(sg σ*∏l∈Finset.univ.erase i,φ (σ l) (x l))*φ (σ i) y := by
      refine Finset.sum_congr rfl fun σ _=>?_
      --> σ : Pm;  x✝ : σ ∈ SG
      --> ⊢ sg σ * ∏ i_1, φ (σ i_1) (update x i y i_1) = (sg σ * ∏ l ∈ Finset.univ.erase i, φ (σ l) (x l)) * φ (σ i) y
      rw [pr1 _ i,update_self,Finset.prod_congr rfl fun l m=>by rw [update_of_ne (Finset.ne_of_mem_erase m)]]; /-> ⊢ sg σ * (φ (σ i) y * …) = (sg σ * ∏ l ∈ Finset.univ.erase i, φ (σ l) (x l)) * φ (σ i) y -/ ring
    have g (k) : pd (fun y=>sla φ (update x i y)) k (x i)=∑σ∈SG,(sg σ*∏l∈Finset.univ.erase i,φ (σ l) (x l))*pd (φ (σ i)) k (x i) := by
      simp only [f,pd]; rw [(HasFDerivAt.fun_sum fun (σ:Pm) _=>((d (σ i)).differentiable (by simp) _).hasFDerivAt.const_mul _).fderiv]; /-> ⊢ (∑ i_1 ∈ SG, (sg i_1 * ∏ l ∈ Finset.univ.erase i, φ (i_1 l) (x l)) • fderiv ℝ (φ (i_1 i)) (x i)) (EuclideanSpace.single k 1) = ∑ σ ∈ SG, … * (fderiv ℝ (φ (σ i)) (x i)) (EuclideanSpace.single k 1) -/ simp
    rw [update_eq_self] at e
    --> e : kin (sla φ) i x = gr (fun y => sla φ (update x i y)) (x i)
    simp only [e,gr,g,sq,Finset.sum_mul_sum,←Finset.sum_add_distrib,Fin.sum_univ_three,Finset.prod_mul_distrib]; sc; ring) (O T i)
  --> K : ∀ (i : Fin 9), HI (kin (sla φ) i) (∑ σ ∈ SG, T (σ i) (σ i))
  let J (a b:Fin 9) := W a a b b-if a.val/5=b.val/5 then W a b b a else 0
  have E (i j) : HI (fun x:Cf=>1/‖x i-x j‖*sla φ x^2) (∑σ∈SG,J (σ i) (σ j)) := by
    by_cases n:i=j
    --> n : i = j
    · simp [n,J,HI]
    --> n : ¬i = j
    refine (H fun σ τ=>prod2 (fun l=>s (σ l) (τ l)) n (w (σ i) (τ i) (σ j) (τ j))).cg (fun x=>by simp only [Q,Finset.mul_sum]; sc; rw [pr2 _ n]; ring) (Finset.sum_congr rfl fun σ a=>?_)
    --> σ : Pm;  a : σ ∈ SG
    --> ⊢ J (σ i) (σ j) = ∑ i_1 ∈ SG, sg σ * sg i_1 * (W (σ i) (i_1 i) (σ j) (i_1 j) * ∏ l ∈ (Finset.univ.erase i).erase j, S (σ l) (i_1 l))
    have z (τ) (b:τ∈SG) (h) := pm2 (i:=i) (j:=j) fun l m o=>Z a b (u:=(Finset.univ.erase i).erase j) h l (by simp [m,o])
    --> z : ∀ τ ∈ SG, ∏ l ∈ (Finset.univ.erase i).erase j, S (σ l) (τ l) ≠ 0 → τ = σ ∨ τ = σ * Equiv.swap i j
    simp only [J,mSG.1 a]; split_ifs with e
    --> e : ↑i / 5 = ↑j / 5  ⊢ W (σ i) (σ i) (σ j) (σ j) - W (σ i) (σ j) (σ j) (σ i) = …
    · rw [Finset.sum_eq_add_of_mem σ _ a (SGs a e) (by simp [n])]
      --> ⊢ … = sg σ * sg σ * (W (σ i) (σ i) (σ j) (σ j) * ∏ l ∈ (Finset.univ.erase i).erase j, S (σ l) (σ l)) + sg σ * sg (σ * Equiv.swap i j) * (W (σ i) ((σ * Equiv.swap i j) i) (σ j) ((σ * Equiv.swap i j) j) * ∏ l ∈ (Finset.univ.erase i).erase j, S (σ l) ((σ * Equiv.swap i j) l))
      · have : ∏l∈(Finset.univ.erase i).erase j,S (σ l) ((σ*Equiv.swap i j) l)=1 := Finset.prod_eq_one fun l m=>by
          --> l : Fin 9;  m : l ∈ (Finset.univ.erase i).erase j  ⊢ S (σ l) ((σ * Equiv.swap i j) l) = 1
          simp at m; /-> m : ¬l = j ∧ ¬l = i -/ simp [Equiv.swap_apply_def,m,s1]
        rw [this,sgs σ n]; simp [sg2,s1]; /-> ⊢ W (σ i) (σ i) (σ j) (σ j) - W (σ i) (σ j) (σ j) (σ i) = W (σ i) (σ i) (σ j) (σ j) + -W (σ i) (σ j) (σ j) (σ i) -/ ring
      --> ⊢ ∀ c ∈ SG, c ≠ σ ∧ c ≠ σ * Equiv.swap i j → sg σ * sg c * (W (σ i) (c i) (σ j) (c j) * ∏ l ∈ (Finset.univ.erase i).erase j, S (σ l) (c l)) = 0
      · intro τ b m; by_contra h; have := z τ b (right_ne_zero_of_mul (right_ne_zero_of_mul h)); /-> τ : Pm;  b : τ ∈ SG;  m : τ ≠ σ ∧ τ ≠ σ * Equiv.swap i j;  h : ¬sg σ * sg τ * (W (σ i) (τ i) (σ j) (τ j) * ∏ l ∈ (Finset.univ.erase i).erase j, S (σ l) (τ l)) = 0;  this : τ = σ ∨ τ = σ * Equiv.swap i j  ⊢ False -/ exact this.elim m.1 m.2
    --> e : ¬↑i / 5 = ↑j / 5  ⊢ W (σ i) (σ i) (σ j) (σ j) - 0 = …
    · rw [Finset.sum_eq_single_of_mem σ a]
      --> ⊢ W (σ i) (σ i) (σ j) (σ j) - 0 = sg σ * sg σ * (W (σ i) (σ i) (σ j) (σ j) * ∏ l ∈ (Finset.univ.erase i).erase j, S (σ l) (σ l))
      · simp [sg2,s1]
      --> ⊢ ∀ b ∈ SG, b ≠ σ → sg σ * sg b * (W (σ i) (b i) (σ j) (b j) * ∏ l ∈ (Finset.univ.erase i).erase j, S (σ l) (b l)) = 0
      intro τ b m; by_contra h
      --> τ : Pm;  b : τ ∈ SG;  m : τ ≠ σ
      --> h : ¬sg σ * sg τ * (W (σ i) (τ i) (σ j) (τ j) * ∏ l ∈ (Finset.univ.erase i).erase j, S (σ l) (τ l)) = 0
      --> ⊢ False
      have := mSG.1 b j
      --> this : ↑(τ j) / 5 = ↑j / 5
      rw [(z τ b (right_ne_zero_of_mul (right_ne_zero_of_mul h))).resolve_left m] at this
      --> this : ↑((σ * Equiv.swap i j) j) / 5 = ↑j / 5
      simp [mSG.1 a,e] at this
  have F := vari2 D (sla_p φ) N (fun i=>(K i).1) (ham K V E N)
  --> F : energyAt r * ∑ σ ∈ SG, 1 ≤ ∑ i, (1 / 2 * ∑ σ ∈ SG, T (σ i) (σ i) - ∑ σ ∈ SG, A (σ i) (σ i)) + 1 / 2 * ∑ i, ∑ j, ∑ σ ∈ SG, J (σ i) (σ j) + rep r * ∑ σ ∈ SG, 1
  refine le_of_mul_le_mul_right (F.trans_eq ?_) (Finset.sum_pos (fun _ _=>one_pos) ⟨1,mSG.2 fun _=>rfl⟩)
  --> ⊢ ∑ i, (1 / 2 * ∑ σ ∈ SG, T (σ i) (σ i) - ∑ σ ∈ SG, A (σ i) (σ i)) + 1 / 2 * ∑ i, ∑ j, ∑ σ ∈ SG, J (σ i) (σ j) + rep r * ∑ σ ∈ SG, 1 = (… + rep r) * ∑ σ ∈ SG, 1
  simp only [Finset.mul_sum SG,←Finset.sum_sub_distrib (s:=SG),Finset.sum_comm (s:=(Finset.univ:Finset (Fin 9))) (t:=SG),←Finset.sum_add_distrib (s:=SG),mul_one]
  --> ⊢ ∑ x ∈ SG, (∑ x_1, (1 / 2 * T (x x_1) (x x_1) - A (x x_1) (x x_1)) + 1 / 2 * ∑ x_1, ∑ x_2, J (x x_1) (x x_2) + rep r) = ∑ x ∈ SG, …
  refine Finset.sum_congr rfl fun σ _=>?_
  --> σ : Pm;  x✝ : σ ∈ SG
  --> ⊢ ∑ x, (1 / 2 * T (σ x) (σ x) - A (σ x) (σ x)) + 1 / 2 * ∑ x, ∑ x_1, J (σ x) (σ x_1) + rep r = … + rep r
  rw [Equiv.sum_comp σ fun a=>1/2*T a a-A a a,Equiv.sum_comp σ fun a=>∑j,J a (σ j)]
  --> ⊢ ∑ i, (1 / 2 * T i i - A i i) + 1 / 2 * ∑ i, ∑ j, J i (σ j) + rep r = …
  simp only [fun a=>Equiv.sum_comp σ (J a)]; /-> ⊢ ∑ i, (1 / 2 * T i i - A i i) + 1 / 2 * ∑ x, ∑ i, J x i + rep r = ∑ i, (1 / 2 * T i i - A i i) + … + rep r -/ rfl
@[fun_prop] lemma ga_d {n} (a P) : ContDiff ℝ n (ga a P) := (contDiff_const.mul ((contDiff_id.sub contDiff_const).norm_sq ℝ)).exp
lemma ga_f (a P x) : HasFDerivAt (ga a P) (fderiv ℝ (ga a P) x) x := ((ga_d a P).differentiable one_ne_zero x).hasFDerivAt
lemma ga_pd (a P k x) : pd (ga a P) k x=-2*a*(x k-P k)*ga a P x := by
  unfold pd ga
  erw [((((hasFDerivAt_id x).sub_const P).norm_sq.const_mul (-a)).exp).fderiv]
  simp [EuclideanSpace.inner_single_right]; ring
lemma lin_pd (a P k x) (c d:ℝ) : pd (fun x=>(c*(x k-P k)+d)*ga a P x) k x=(c-2*a*(x k-P k)*(c*(x k-P k)+d))*ga a P x := by
  have := ga_pd a P k x
  --> this : pd (ga a P) k x = -2 * a * (x.ofLp k - P.ofLp k) * ga a P x
  unfold pd at *
  --> this : (fderiv ℝ (ga a P) x) (EuclideanSpace.single k 1) = -2 * a * (x.ofLp k - P.ofLp k) * ga a P x
  --> ⊢ (fderiv ℝ … x) (EuclideanSpace.single k 1) = …
  erw [(((((EuclideanSpace.proj (𝕜:=ℝ) k).hasFDerivAt.sub_const (P k)).const_mul c).add_const d).mul (ga_f a P x)).fderiv]
  --> ⊢ ((c * ((EuclideanSpace.proj k) x - P.ofLp k) + d) • fderiv ℝ (ga a P) x + ga a P x • c • EuclideanSpace.proj k) (EuclideanSpace.single k 1) = …
  simp [this]; /-> ⊢ -((c * (x.ofLp k - P.ofLp k) + d) * (2 * a * (x.ofLp k - P.ofLp k) * ga a P x)) + ga a P x * c = … -/ ring
lemma pd0 {f:Space→ℝ} (d:ContDiff ℝ 1 f) (i:Integrable f) {k v} (h:HI (pd f k) v) : v=0 := by
  rw [←h.2]
  --> ⊢ ∫ (x : Space), pd f k x = 0
  have := integral_mul_fderiv_eq_neg_fderiv_mul_of_integrable (μ:=volume) (f:=fun _=>(1:ℝ)) (g:=f) (v:=EuclideanSpace.single k 1) (by simp) (by simp only [one_mul]; exact h.1) (by simpa) (by simp) (fun x _=>d.differentiable one_ne_zero x)
  --> this : ∫ (x : Space), 1 * (fderiv ℝ f x) (EuclideanSpace.single k 1) = -∫ (x : Space), (fderiv ℝ (fun x => 1) x) (EuclideanSpace.single k 1) * f x
  simpa [pd] using this
lemma mom {a:ℝ} (h:0< a) (P:Space) (k) : HI (fun x:Space=>(x k-P k)*ga a P x) 0∧HI (fun x:Space=>(x k-P k)^2*ga a P x) (vo a/(2*a)) := …  -- left out, as it's proved elsewhere
lemma ga_kin {a b:ℝ} (h:0< a+b) (P Q) : HI (fun x=>∑k,pd (ga a P) k x*pd (ga b Q) k x) (a*b/(a+b)*(6-4*(a*b/(a+b))*‖Q-P‖^2)*(ga (a*b/(a+b)) P Q*vo (a+b))) := by
  let C := ct a b P Q
  refine (HI.sum .univ fun k _=>(((mom h C k).2.add ((mom h C k).1.mul (2*C k-P k-Q k))).add ((ga_int h C).mul ((C k-P k)*(C k-Q k)))).mul (4*a*b*ga (a*b/(a+b)) P Q)).cg (fun x=>Finset.sum_congr rfl fun k _=>?_) ?_
  --> x : Space;  k : Fin 3;  x✝ : k ∈ Finset.univ
  --> ⊢ pd (ga a P) k x * pd (ga b Q) k x = 4 * a * b * ga (a * b / (a + b)) P Q * ((x.ofLp k - C.ofLp k) ^ 2 * ga (a + b) C x + (2 * C.ofLp k - P.ofLp k - Q.ofLp k) * ((x.ofLp k - C.ofLp k) * ga (a + b) C x) + (C.ofLp k - P.ofLp k) * (C.ofLp k - Q.ofLp k) * ga (a + b) C x)
  · simp only [ga_pd,C]; /-> ⊢ -2 * a * (x.ofLp k - P.ofLp k) * ga a P x * (-2 * b * (x.ofLp k - Q.ofLp k) * ga b Q x) = … * ((x.ofLp k - (ct a b P Q).ofLp k) ^ 2 * ga (a + b) (ct a b P Q) x + (2 * (ct a b P Q).ofLp k - P.ofLp k - Q.ofLp k) * ((x.ofLp k - (ct a b P Q).ofLp k) * ga (a + b) (ct a b P Q) x) + ((ct a b P Q).ofLp k - P.ofLp k) * ((ct a b P Q).ofLp k - Q.ofLp k) * ga (a + b) (ct a b P Q) x) -/ linear_combination 4*a*b*(x k-P k)*(x k-Q k)*ga_mul h P Q x
  --> ⊢ … * … = ∑ i, 4 * a * b * ga (a * b / (a + b)) P Q * (vo (a + b) / (2 * (a + b)) + (2 * C.ofLp i - P.ofLp i - Q.ofLp i) * 0 + (C.ofLp i - P.ofLp i) * (C.ofLp i - Q.ofLp i) * vo (a + b))
  · simp [Fin.sum_univ_three,nsq,C,ct]; field_simp; ring
lemma ct_ax (a b p q) : ct a b (ax p) (ax q)=ax ((a*p+b*q)/(a+b)) := by
  ext k; fin_cases k <;> simp [ct,ax]; /-> ⊢ a / (a + b) * p + b / (a + b) * q = (a * p + b * q) / (a + b) -/ ring
notation "rg" => Finset.range
lemma gax (a p q) : ga a (ax p) (ax q)=exp (-a*(q-p)^2) := by rw [ga,axx]

end
end
section
open MeasureTheory Real Set Function Numerics
noncomputable section
set_option maxHeartbeats 1000000
def bil (M:ℕ→ℕ→ℝ) (u v:ℕ→ℝ) : ℝ := ∑i∈rg nb,∑j∈rg nb,u i*v j*M i j
lemma ov_s (k i j) : ov k i j=ov k j i := by unfold ov; rw [add_comm (ue k i)]; congr 2; /-> ⊢ -(ue k i * ue k j / (ue k j + ue k i)) * (uz k j - uz k i) ^ 2 = -(ue k j * ue k i / (ue k j + ue k i)) * (uz k i - uz k j) ^ 2 -/ ring
lemma bil_s (k u v) : bil (ov k) u v=bil (ov k) v u := by unfold bil; rw [Finset.sum_comm]; sc; rw [ov_s]; /-> a✝¹ : i✝¹ ∈ rg nb;  a✝ : i✝ ∈ rg nb  ⊢ u i✝ * v i✝¹ * ov k i✝¹ i✝ = v i✝¹ * u i✝ * ov k i✝¹ i✝ -/ ring
lemma gso {k} (h:∀a<9,0< gn k a) (a) : a<9→∀b< a,a/5=b/5→ bil (ov k) (gv k a) (gv k b)=0 := by
  induction a using Nat.strong_induction_on with | _ a ih
  --> ih : ∀ m < a, m < 9 → ∀ b < m, m / 5 = b / 5 → bil (ov k) (gv k m) (gv k b) = 0
  intro l b m e
  --> l : a < 9;  b : ℕ;  m : b < a;  e : a / 5 = b / 5
  have L (u v c:ℕ→ℝ) : bil (ov k) (fun i=>u i-∑b∈rg a,c b*gv k b i) v=bil (ov k) u v-∑b∈rg a,c b*bil (ov k) (gv k b) v := by
    simp only [bil,sub_mul,Finset.sum_sub_distrib,Finset.sum_mul,Finset.mul_sum,Finset.sum_comm (s:=rg a) (t:=rg nb),mul_assoc]
  have : gv k a=fun i=>uc k a i-∑b∈rg a,(if a/5=b/5 then bil (ov k) (uc k a) (gv k b)/gn k b else 0)*gv k b i := by
    funext i; rw [gv]; /-> i : ℕ  ⊢ uc k a i - ∑ b ∈ rg a, (if a / 5 = b / 5 then (∑ i ∈ rg nb, ∑ j ∈ rg nb, uc k a i * gv k b j * ov k i j) / ∑ i ∈ rg nb, ∑ j ∈ rg nb, gv k b i * gv k b j * ov k i j else 0) * gv k b i = … -/ simp [bil,gn]
  rw [this,L,Finset.sum_eq_single_of_mem b (by simpa),if_pos e]
  --> ⊢ bil (ov k) (uc k a) (gv k b) - bil (ov k) (uc k a) (gv k b) / gn k b * bil (ov k) (gv k b) (gv k b) = 0
  · exact sub_eq_zero.2 (div_mul_cancel₀ _ (h b (by omega)).ne').symm
  --> ⊢ ∀ b_1 ∈ rg a, b_1 ≠ b → (if a / 5 = b_1 / 5 then bil (ov k) (uc k a) (gv k b_1) / gn k b_1 else 0) * bil (ov k) (gv k b_1) (gv k b) = 0
  intro c o n; simp at o; split_ifs with f
  --> c : ℕ;  n : c ≠ b;  o : c < a;  f : a / 5 = c / 5
  --> ⊢ bil (ov k) (uc k a) (gv k c) / gn k c * bil (ov k) (gv k c) (gv k b) = 0
  · rcases n.lt_or_gt with n|n
    --> n : c < b
    · rw [bil_s k (gv k c),ih b m (by omega) c n (by omega),mul_zero]
    --> n : b < c
    · rw [ih c o (by omega) b n (by omega),mul_zero]
  --> c : ℕ;  n : c ≠ b;  o : c < a;  f : ¬a / 5 = c / 5  ⊢ 0 * bil (ov k) (gv k c) (gv k b) = 0
  · simp
lemma boys0 (x) : boys 0 x=bo x := by simp [boys,bo]
lemma two_eq (k) : two k=∑i∈rg nb,∑j∈rg nb,∑l∈rg nb,∑m∈rg nb,(dd k i j*dd k l m-da k i m*da k j l-db k i m*db k j l)*eri k i j l m := by
  have a (i j l m) : eri k i j l m=eri k j i l m := by simp only [eri,cen,ov_s k i j,add_comm]
  have b (i j l m) : eri k i j l m=eri k l m i j := by simp only [eri]; rw [sub_sq_comm,mul_comm (ov k i j),mul_comm (ue k i+_),add_comm (ue k i+_)]
  have c (i j l m) : eri k (max i j) (min i j) l m=eri k i j l m := by rcases le_total i j with h|h <;> simp [h,a i j]
  unfold two; dsimp only; sc; congr 1
  --> a✝³ : i✝³ ∈ rg nb;  a✝² : i✝² ∈ rg nb;  a✝¹ : i✝¹ ∈ rg nb;  a✝ : i✝ ∈ rg nb
  --> ⊢ (if max i✝¹ i✝ ≤ max i✝³ i✝² then if min i✝³ i✝² ≤ max i✝³ i✝² ∧ min i✝¹ i✝ ≤ max i✝¹ i✝ ∧ max i✝¹ i✝ ≤ max i✝³ i✝² then eri k (max i✝³ i✝²) (min i✝³ i✝²) (max i✝¹ i✝) (min i✝¹ i✝) else 0 else if min i✝¹ i✝ ≤ max i✝¹ i✝ ∧ min i✝³ i✝² ≤ max i✝³ i✝² ∧ max i✝³ i✝² ≤ max i✝¹ i✝ then eri k (max i✝¹ i✝) (min i✝¹ i✝) (max i✝³ i✝²) (min i✝³ i✝²) else 0) = eri k i✝³ i✝² i✝¹ i✝
  simp only [min_le_max,true_and]; split_ifs
  --> h✝ : max i✝¹ i✝ ≤ max i✝³ i✝²
  --> ⊢ eri k (max i✝³ i✝²) (min i✝³ i✝²) (max i✝¹ i✝) (min i✝¹ i✝) = eri k i✝³ i✝² i✝¹ i✝
  · rw [c,b,c,b]
  --> h✝¹ : ¬max i✝¹ i✝ ≤ max i✝³ i✝²;  h✝ : max i✝³ i✝² ≤ max i✝¹ i✝
  --> ⊢ eri k (max i✝¹ i✝) (min i✝¹ i✝) (max i✝³ i✝²) (min i✝³ i✝²) = eri k i✝³ i✝² i✝¹ i✝
  · rw [c,b,c]
  --> h✝¹ : ¬max i✝¹ i✝ ≤ max i✝³ i✝²;  h✝ : ¬max i✝³ i✝² ≤ max i✝¹ i✝  ⊢ 0 = eri k i✝³ i✝² i✝¹ i✝
  · omega
def nat (k:ℕ) (c:ℝ) (i j:ℕ) : ℝ := 2/√π*ov k i j*√(ue k i+ue k j)*bo ((ue k i+ue k j)*(c-cen k i j)^2)
lemma trD (k M) : ∑a:Fin 9,bil M (co k a) (co k a)=∑i∈rg nb,∑j∈rg nb,dd k i j*M i j := by
  simp only [bil,Finset.sum_comm (s:=(Finset.univ:Finset (Fin 9))) (t:=rg nb)]; sc
  --> a✝¹ : i✝¹ ∈ rg nb;  a✝ : i✝ ∈ rg nb
  --> ⊢ ∑ x, co k (↑x) i✝¹ * co k (↑x) i✝ * M i✝¹ i✝ = dd k i✝¹ i✝ * M i✝¹ i✝
  simp [Fin.sum_univ_succ,dd,da,db,Finset.sum_range_succ]; ring
lemma erii (k i j l m) (p:0< ue k i+ue k j) (q:0< ue k l+ue k m) : HI (fun x:Space×Space=>ga (ue k l) (ax (uz k l)) x.2*ga (ue k m) (ax (uz k m)) x.2*(ga (ue k i) (ax (uz k i)) x.1*ga (ue k j) (ax (uz k j)) x.1/‖x.1-x.2‖)) (eri k i j l m) := by
  have z := (ga_eri p q (ax (cen k i j)) (ax (cen k l m))).mul (ga (ue k i*ue k j/(ue k i+ue k j)) (ax (uz k i)) (ax (uz k j))*ga (ue k l*ue k m/(ue k l+ue k m)) (ax (uz k l)) (ax (uz k m)))
  refine z.cg (fun x=>?_) ?_
  --> x : Space × Space
  --> ⊢ … = ga (ue k i * ue k j / (ue k i + ue k j)) (ax (uz k i)) (ax (uz k j)) * ga (ue k l * ue k m / (ue k l + ue k m)) (ax (uz k l)) (ax (uz k m)) * (ga (ue k i + ue k j) (ax (cen k i j)) x.1 * ga (ue k l + ue k m) (ax (cen k l m)) x.2 / ‖x.1 - x.2‖)
  · rw [ga_mul p,ga_mul q]; simp only [ct_ax,cen]; ring
  · simp only [eri,ov,gax,axx,show vol=vo from rfl,boys0]; push_cast; ring_nf
lemma upk {k} (p:∀i< nb,0< ue k i) (g:∀a<9,0< gn k a) (r:ℝ×ℝ) {c h c' h'} (l:|r.1-c|≤ h) (l':|r.2-c'|≤ h') : energyAt r≤ efix k-4*att k (-c) h-4*att k c' h'+rep r := by
  have q {i j} (a:i∈rg nb) (b:j∈rg nb) := add_pos (p i (by simpa using a)) (p j (by simpa using b))
  --> q : ∀ {i j : ℕ}, i ∈ rg nb → j ∈ rg nb → 0 < ue k i + ue k j
  let G (i) := ga (ue k i) (ax (uz k i))
  let φ (a:Fin 9) (x) := ∑i∈rg nb,co k a i*G i x
  have H {X:Type} [MeasureSpace X] {f:ℕ→ℕ→ X→ℝ} {M:ℕ→ℕ→ℝ} (h:∀i∈rg nb,∀j∈rg nb,HI (f i j) (M i j)) (a b:Fin 9) : HI (fun x=>bil (f · · x) (co k a) (co k b)) (bil M (co k a) (co k b)) := HI.sum _ fun i m=>HI.sum _ fun j n=>(h i m j n).mul _
  have E (a b:Fin 9) (x w) : φ a x*φ b x*w=bil (fun i j=>G i x*G j x*w) (co k a) (co k b) := by
    simp only [φ,bil]; rw [Finset.sum_mul_sum]; simp only [Finset.sum_mul]; sc; /-> a✝¹ : i✝¹ ∈ rg nb;  a✝ : i✝ ∈ rg nb  ⊢ co k (↑a) i✝¹ * G i✝¹ x * (co k (↑b) i✝ * G i✝ x) * w = co k (↑a) i✝¹ * co k (↑b) i✝ * (G i✝¹ x * G i✝ x * w) -/ ring
  have S (a b) : HI (fun x=>φ a x*φ b x) _ := (H (M:=ov k) (f:=fun i j x=>G i x*G j x) (fun i m j n=>(ga_ov (q m n) _ _).cg (fun _=>rfl) (by simp [gax,ov,vol,vo])) a b).cg (fun x=>by simpa using E a b x 1) rfl
  --> S : ∀ (a b : Fin 9), HI (fun x => φ a x * φ b x) (bil (ov k) (co k ↑a) (co k ↑b))
  have A (c a b) := (H (M:=nat k c) (f:=fun i j x=>G i x*G j x*(1/‖x-ax c‖)) (fun i m j n=>((ga_nuc (q m n) (ax (cen k i j)) (ax c)).mul (ga (ue k i*ue k j/(ue k i+ue k j)) (ax (uz k i)) (ax (uz k j)))).cg (fun x=>by simp only [G,ga_mul (q m n),ct_ax,cen]; ring) (by simp only [nat,ov,gax,axx,vol,vo]; ring)) a b).cg (fun x=>E a b x _) rfl
  --> A : ∀ (c : ℝ) (a b : Fin 9), HI (fun x => φ a x * φ b x * (1 / ‖x - ax c‖)) (bil (nat k c) (co k ↑a) (co k ↑b))
  have D (a l x) : pd (φ a) l x=∑i∈rg nb,co k a i*pd (G i) l x := by
    simp only [pd,φ,G]; rw [(HasFDerivAt.fun_sum fun i _=>(ga_f _ _ x).const_mul _).fderiv]; /-> ⊢ (∑ i ∈ rg nb, co k (↑a) i • fderiv ℝ (ga (ue k i) (ax (uz k i))) x) (EuclideanSpace.single l 1) = ∑ i ∈ rg nb, co k (↑a) i * (fderiv ℝ (ga (ue k i) (ax (uz k i))) x) (EuclideanSpace.single l 1) -/ simp
  have T (a b) : HI (fun x=>∑l,pd (φ a) l x*pd (φ b) l x) _ := (H (M:=ki k) (f:=fun i j x=>∑l,pd (G i) l x*pd (G j) l x) (fun i m j n=>(ga_kin (q m n) _ _).cg (fun _=>rfl) (by simp [ki,gax,axx,ov,vol,vo])) a b).cg (fun x=>by
    --> a b : Fin 9;  x : Space
    --> ⊢ ∑ l, pd (φ a) l x * pd (φ b) l x = bil (fun x1 x2 => ∑ l, pd (G x1) l x * pd (G x2) l x) (co k ↑a) (co k ↑b)
    simp only [D,Fin.sum_univ_three,Finset.sum_mul_sum,←Finset.sum_add_distrib,bil]; sc; ring) rfl
  --> T : ∀ (a b : Fin 9), HI (fun x => ∑ l, pd (φ a) l x * pd (φ b) l x) (bil (ki k) (co k ↑a) (co k ↑b))
  have W1 (c e:Fin 9) {i j} (mi:i∈rg nb) (mj:j∈rg nb) : HI (fun x:Space×Space=>G i x.1*G j x.1*(φ c x.2*φ e x.2*(1/‖x.1-x.2‖))) (bil (eri k i j) (co k c) (co k e)) := by
    have z := H (M:=eri k i j) (f:=fun l m (x:Space×Space)=>G l x.2*G m x.2*(G i x.1*G j x.1/‖x.1-x.2‖)) (fun l ml m mm=>erii k i j l m (q mi mj) (q ml mm)) c e
    --> z : HI (fun x => bil (fun x1 x2 => G x1 x.2 * G x2 x.2 * (G i x.1 * G j x.1 / ‖x.1 - x.2‖)) (co k ↑c) (co k ↑e)) (bil (eri k i j) (co k ↑c) (co k ↑e))
    refine z.cg (fun x=>?_) rfl
    --> x : Space × Space
    --> ⊢ … = bil (fun x1 x2 => G x1 x.2 * G x2 x.2 * (G i x.1 * G j x.1 / ‖x.1 - x.2‖)) (co k ↑c) (co k ↑e)
    refine Eq.trans ?_ (E c e x.2 (G i x.1*G j x.1/‖x.1-x.2‖))
    --> ⊢ … = φ c x.2 * φ e x.2 * (G i x.1 * G j x.1 / ‖x.1 - x.2‖)
    generalize φ c x.2=a, φ e x.2=b, G i x.1=d, G j x.1=f, ‖x.1-x.2‖=t; /-> a b d f t : ℝ  ⊢ d * f * (a * b * (1 / t)) = a * b * (d * f / t) -/ ring
  have W (a b c e:Fin 9) : HI (fun x:Space×Space=>φ a x.1*φ b x.1*(φ c x.2*φ e x.2*(1/‖x.1-x.2‖))) (bil (fun i j=>bil (eri k i j) (co k c) (co k e)) (co k a) (co k b)) := by
    have z := H (M:=fun i j=>bil (eri k i j) (co k c) (co k e)) (f:=fun i j (x:Space×Space)=>G i x.1*G j x.1*(φ c x.2*φ e x.2*(1/‖x.1-x.2‖))) (fun i mi j mj=>W1 c e mi mj) a b
    --> z : HI (fun x => bil (fun x1 x2 => G x1 x.1 * G x2 x.1 * (φ c x.2 * φ e x.2 * (1 / ‖x.1 - x.2‖))) (co k ↑a) (co k ↑b)) (bil (fun i j => bil (eri k i j) (co k ↑c) (co k ↑e)) (co k ↑a) (co k ↑b))
    refine z.cg (fun x=>?_) rfl
    --> x : Space × Space
    --> ⊢ … = bil (fun x1 x2 => G x1 x.1 * G x2 x.1 * (φ c x.2 * φ e x.2 * (1 / ‖x.1 - x.2‖))) (co k ↑a) (co k ↑b)
    exact E a b x.1 _
  have B (a b) : bil (ov k) (co k a) (co k b)=bil (ov k) (gv k a) (gv k b)/(√(gn k a)*√(gn k b)) := by simp only [bil,co,Finset.sum_div]; sc; /-> a✝¹ : i✝¹ ∈ rg nb;  a✝ : i✝ ∈ rg nb  ⊢ gv k a i✝¹ / √(gn k a) * (gv k b i✝ / √(gn k b)) * ov k i✝¹ i✝ = gv k a i✝¹ * gv k b i✝ * ov k i✝¹ i✝ / (√(gn k a) * √(gn k b)) -/ ring
  refine (slater (r:=r) (φ:=φ) (fun a=>by simp only [φ,G]; fun_prop) S T (fun a b=>((((A (-r.1) a b).mul 4).add (A 0 a b)).add ((A r.2 a b).mul 4)).cg (fun x=>by unfold vn; ring) rfl) W (fun a=>?_) fun a b e n=>?_).trans ?_
  --> a : Fin 9  ⊢ bil (ov k) (co k ↑a) (co k ↑a) = 1
  · rw [B,mul_self_sqrt (g a a.2).le]; /-> ⊢ bil (ov k) (gv k ↑a) (gv k ↑a) / gn k ↑a = 1 -/ exact div_self (g a a.2).ne'
  --> a b : Fin 9;  e : ↑a / 5 = ↑b / 5;  n : a ≠ b  ⊢ bil (ov k) (co k ↑a) (co k ↑b) = 0
  · rw [B]; rcases n.lt_or_gt with n|n
    --> n : a < b  ⊢ bil (ov k) (gv k ↑a) (gv k ↑b) / (√(gn k ↑a) * √(gn k ↑b)) = 0
    · rw [bil_s,gso g b b.2 a n e.symm,zero_div]
    --> n : b < a  ⊢ bil (ov k) (gv k ↑a) (gv k ↑b) / (√(gn k ↑a) * √(gn k ↑b)) = 0
    · rw [gso g a a.2 b n e,zero_div]
  --> ⊢ ∑ a, (1 / 2 * bil (ki k) (co k ↑a) (co k ↑a) - (4 * bil (nat k (-r.1)) (co k ↑a) (co k ↑a) + bil (nat k 0) (co k ↑a) (co k ↑a) + 4 * bil (nat k r.2) (co k ↑a) (co k ↑a))) + 1 / 2 * ∑ a, ∑ b, (bil (fun i j => bil (eri k i j) (co k ↑b) (co k ↑b)) (co k ↑a) (co k ↑a) - if ↑a / 5 = ↑b / 5 then bil (fun i j => bil (eri k i j) (co k ↑b) (co k ↑a)) (co k ↑a) (co k ↑b) else 0) + rep r ≤ …
  have L {x c h} (l:|x-c|≤ h) : att k c h≤∑i∈rg nb,∑j∈rg nb,dd k i j*nat k x i j := by
    refine Finset.sum_le_sum fun i m=>Finset.sum_le_sum fun j n=>?_
    --> i : ℕ;  m : i ∈ rg nb;  j : ℕ;  n : j ∈ rg nb
    --> ⊢ at1 (dd k i j * (2 / √π * ov k i j * √(ue k i + ue k j))) (ue k i + ue k j) |c - cen k i j| h ≤ dd k i j * nat k x i j
    have := q m n
    --> this : 0 < ue k i + ue k j
    have := abs_sub_le x c (cen k i j); have := abs_sub_le c x (cen k i j); have := abs_sub_comm x c
    --> this✝¹ : |x - cen k i j| ≤ |x - c| + |c - cen k i j|
    --> this✝ : |c - cen k i j| ≤ |c - x| + |x - cen k i j|;  this : |x - c| = |c - x|
    rw [nat,←mul_assoc (dd k i j) _ (bo _),←sq_abs,at1]; simp only [boys0]; push_cast; split_ifs with w
    --> w : 0 ≤ dd k i j * (2 / √π * ov k i j * √(ue k i + ue k j))
    --> ⊢ dd k i j * … * bo ((ue k i + ue k j) * (|c - cen k i j| + h) ^ 2) ≤ dd k i j * (2 / √π * ov k i j * √(ue k i + ue k j)) * bo ((ue k i + ue k j) * |x - cen k i j| ^ 2)
    · exact mul_le_mul_of_nonneg_left (bo_anti (by gcongr; linarith)) w
    --> w : ¬0 ≤ dd k i j * (2 / √π * ov k i j * √(ue k i + ue k j))
    --> ⊢ dd k i j * … * bo ((ue k i + ue k j) * max (|c - cen k i j| - h) 0 ^ 2) ≤ dd k i j * (2 / √π * ov k i j * √(ue k i + ue k j)) * bo ((ue k i + ue k j) * |x - cen k i j| ^ 2)
    · exact mul_le_mul_of_nonpos_left (bo_anti (by gcongr; exact max_le (by linarith) (abs_nonneg _))) (not_le.1 w).le
  generalize e:Finset.sum (Finset.univ:Finset (Fin 9)) (fun a=>Finset.sum (M:=ℝ) (Finset.univ:Finset (Fin 9)) _)=X
  --> X : ℝ
  --> e : ∑ a, ∑ b, (bil (fun i j => bil (eri k i j) (co k ↑b) (co k ↑b)) (co k ↑a) (co k ↑a) - if ↑a / 5 = ↑b / 5 then bil (fun i j => bil (eri k i j) (co k ↑b) (co k ↑a)) (co k ↑a) (co k ↑b) else 0) = X
  --> ⊢ … + 1 / 2 * X + rep r ≤ …
  have : X=two k := by
    have I (p:Prop) [Decidable p] (f:ℕ→ℝ) : (if p then ∑i∈rg nb,f i else 0)=∑i∈rg nb,if p then f i else 0 := by simp
    rw [←e,two_eq]
    --> ⊢ ∑ a, ∑ b, (bil (fun i j => bil (eri k i j) (co k ↑b) (co k ↑b)) (co k ↑a) (co k ↑a) - if ↑a / 5 = ↑b / 5 then bil (fun i j => bil (eri k i j) (co k ↑b) (co k ↑a)) (co k ↑a) (co k ↑b) else 0) = ∑ i ∈ rg nb, ∑ j ∈ rg nb, ∑ l ∈ rg nb, ∑ m ∈ rg nb, (dd k i j * dd k l m - da k i m * da k j l - db k i m * db k j l) * eri k i j l m
    simp only [bil,Finset.mul_sum,I,←Finset.sum_sub_distrib,Finset.sum_comm (s:=(Finset.univ:Finset (Fin 9))) (t:=rg nb)]; sc
    --> a✝³ : i✝³ ∈ rg nb;  a✝² : i✝² ∈ rg nb;  a✝¹ : i✝¹ ∈ rg nb;  a✝ : i✝ ∈ rg nb
    --> ⊢ ∑ x, ∑ x_1, (co k (↑x) i✝³ * co k (↑x) i✝² * (co k (↑x_1) i✝¹ * co k (↑x_1) i✝ * eri k i✝³ i✝² i✝¹ i✝) - if ↑x / 5 = ↑x_1 / 5 then co k (↑x) i✝³ * co k (↑x_1) i✝² * (co k (↑x_1) i✝¹ * co k (↑x) i✝ * eri k i✝³ i✝² i✝¹ i✝) else 0) = (dd k i✝³ i✝² * dd k i✝¹ i✝ - da k i✝³ i✝ * da k i✝² i✝¹ - db k i✝³ i✝ * db k i✝² i✝¹) * eri k i✝³ i✝² i✝¹ i✝
    simp only [Fin.sum_univ_succ]
    simp [dd,da,db,Finset.sum_range_succ]; ring
  simp only [Finset.sum_sub_distrib,Finset.sum_add_distrib,←Finset.mul_sum,trD,efix]; push_cast
  --> ⊢ 1 / 2 * ∑ i ∈ rg nb, ∑ j ∈ rg nb, dd k i j * ki k i j - (4 * ∑ i ∈ rg nb, ∑ j ∈ rg nb, dd k i j * nat k (-r.1) i j + ∑ i ∈ rg nb, ∑ j ∈ rg nb, dd k i j * nat k 0 i j + 4 * ∑ i ∈ rg nb, ∑ j ∈ rg nb, dd k i j * nat k r.2 i j) + 1 / 2 * X + rep r ≤ (∑ i ∈ rg nb, ∑ j ∈ rg nb, dd k i j * ki k i j) / 2 + two k / 2 - att k 0 0 - 4 * att k (-c) h - 4 * att k c' h' + rep r
  linarith [L l',@L 0 0 0 (by simp),@L (-r.1) (-c) h (by rwa [neg_sub_neg,abs_sub_comm])]
lemma cellx {n:ℕ} (p:0< n) {t:ℝ} (a:0≤ t) (b:t≤ n) : ∃m:ℕ,m< n∧m≤ t∧t≤ m+1 := by
  rcases b.eq_or_lt with b|b
  --> b : t = ↑n
  · exact ⟨n-1,by omega,by simp [b],by simp [b,p]⟩
  --> b : t < ↑n
  · exact ⟨⌊t⌋₊,(Nat.floor_lt a).2 b,Nat.floor_le a,(Nat.lt_floor_add_one t).le⟩
lemma upper (F:Facts) : JoinedIn {x∈{r:ℝ×ℝ|0< r.1∧0< r.2}|energyAt x≤ ub} (2.5,5.5) (5.5,2.5) := by
  obtain ⟨a,b,c,d,h⟩ := F.1
  --> a : ur 0 0 = 2.5;  b : ur 0 1 = 5.5;  c : ur nk 0 = 5.5;  d : ur nk 1 = 2.5
  --> h : ∀ k < nk, (∀ i < nb, 0 < ue k i) ∧ (∀ a < 9, 0 < gn k a) ∧ ∀ m < 32, 0 < pl k m 0 ∧ 0 < pl k m 1 ∧ efix k - 4 * att k (-pm k m 0) (ph k 0) - 4 * att k (pm k m 1) (ph k 1) + 4 / pl k m 0 + 4 / pl k m 1 + 16 / (pl k m 0 + pl k m 1) ≤ ub
  push_cast at h
  have S (k) (l:k< nk) : JoinedIn {x∈{r:ℝ×ℝ|0< r.1∧0< r.2}|energyAt x≤ ub} (ur k 0,ur k 1) (ur (k+1) 0,ur (k+1) 1) := by
    apply JoinedIn.of_segment_subset; rw [segment_eq_image']; rintro r ⟨t,⟨t0,t1⟩,e⟩
    --> r : ℝ × ℝ;  t : ℝ
    --> e : (fun θ => (ur k 0, ur k 1) + θ • ((ur (k + 1) 0, ur (k + 1) 1) - (ur k 0, ur k 1))) t = r
    --> t0 : 0 ≤ t;  t1 : t ≤ 1  ⊢ r ∈ {x | x ∈ {r | 0 < r.1 ∧ 0 < r.2} ∧ energyAt x ≤ ub}
    obtain ⟨m,m0,m1,m2⟩ := cellx (n:=32) (t:=32*t) (by simp) (by linarith) (by simpa)
    --> m : ℕ;  m0 : m < 32;  m1 : ↑m ≤ 32 * t;  m2 : 32 * t ≤ ↑m + 1
    obtain ⟨p,g,H⟩ := h k l
    --> p : ∀ i < nb, 0 < ue k i;  g : ∀ a < 9, 0 < gn k a
    --> H : ∀ m < 32, 0 < pl k m 0 ∧ 0 < pl k m 1 ∧ efix k - 4 * att k (-pm k m 0) (ph k 0) - 4 * att k (pm k m 1) (ph k 1) + 4 / pl k m 0 + 4 / pl k m 1 + 16 / (pl k m 0 + pl k m 1) ≤ ub
    obtain ⟨u,v,w⟩ := H m m0
    --> u : 0 < pl k m 0;  v : 0 < pl k m 1
    --> w : efix k - 4 * att k (-pm k m 0) (ph k 0) - 4 * att k (pm k m 1) (ph k 1) + 4 / pl k m 0 + 4 / pl k m 1 + 16 / (pl k m 0 + pl k m 1) ≤ ub
    have B (i) : |ur k i+t*(ur (k+1) i-ur k i)-pm k m i|≤ ph k i := by
      unfold pm ph; push_cast; rw [add_sub_add_left_eq_sub,←sub_mul,abs_mul,div_eq_inv_mul _ (64:ℝ)]; gcongr
      --> ⊢ |t - (↑m + 0.5) / 32| ≤ 64⁻¹
      rw [abs_le]; /-> ⊢ -64⁻¹ ≤ t - (↑m + 0.5) / 32 ∧ t - (↑m + 0.5) / 32 ≤ 64⁻¹ -/ constructor <;> linarith
    have B0 : |r.1-pm k m 0|≤ ph k 0 := e ▸ B 0
    have B1 : |r.2-pm k m 1|≤ ph k 1 := e ▸ B 1
    have x : pl k m 0≤ r.1 := by unfold pl; /-> ⊢ pm k m 0 - ph k 0 ≤ r.1 -/ linarith [(abs_le.1 B0).1]
    have y : pl k m 1≤ r.2 := by unfold pl; /-> ⊢ pm k m 1 - ph k 1 ≤ r.2 -/ linarith [(abs_le.1 B1).1]
    refine ⟨⟨u.trans_le x,v.trans_le y⟩,(upk p g r B0 B1).trans (le_trans ?_ w)⟩
    --> ⊢ efix k - 4 * att k (-pm k m 0) (ph k 0) - 4 * att k (pm k m 1) (ph k 1) + rep r ≤ efix k - 4 * att k (-pm k m 0) (ph k 0) - 4 * att k (pm k m 1) (ph k 1) + 4 / pl k m 0 + 4 / pl k m 1 + 16 / (pl k m 0 + pl k m 1)
    rw [rep_eq (u.trans_le x) (v.trans_le y),←add_assoc,←add_assoc]; /-> ⊢ … + 4 / r.1 + 4 / r.2 + 16 / (r.1 + r.2) ≤ … -/ gcongr
  have n : 0< nk := Nat.pos_of_ne_zero fun e=>by rw [e] at c; /-> c : ur 0 0 = 5.5;  e : nk = 0  ⊢ False -/ linarith
  have T (k) : k≤ nk→ JoinedIn {x∈{r:ℝ×ℝ|0< r.1∧0< r.2}|energyAt x≤ ub} (ur 0 0,ur 0 1) (ur k 0,ur k 1) := by
    induction k with
    --> ⊢ 0 ≤ nk → JoinedIn {x | x ∈ {r | 0 < r.1 ∧ 0 < r.2} ∧ energyAt x ≤ ub} (ur 0 0, ur 0 1) (ur 0 0, ur 0 1)
    | zero => exact fun _=>.refl (S 0 n).source_mem
    --> i : k ≤ nk → JoinedIn {x | x ∈ {r | 0 < r.1 ∧ 0 < r.2} ∧ energyAt x ≤ ub} (ur 0 0, ur 0 1) (ur k 0, ur k 1)
    --> ⊢ k + 1 ≤ nk → JoinedIn … (ur 0 0, ur 0 1) (ur (k + 1) 0, ur (k + 1) 1)
    | succ k i => exact fun l=>(i (by omega)).trans (S k l)
  convert T nk le_rfl using 2 <;> linarith

end
end
section
open MeasureTheory Real Set Function
noncomputable section
set_option maxHeartbeats 1000000
structure Ni {X:Type} [TopologicalSpace X] [MeasurableSpace X] (f:X→ℝ) : Prop where
  m : Measurable f
  b : ∃C,∀x,‖f x‖≤ C
  s : HasCompactSupport f
section
variable {X:Type} [MetricSpace X] [MeasureSpace X] [BorelSpace X] [IsFiniteMeasureOnCompacts (volume:Measure X)] {f g:X→ℝ}
lemma Ni.i (h:Ni f) : Integrable f := by
  obtain ⟨C,b⟩ := h.b
  --> C : ℝ;  b : ∀ (x : X), ‖f x‖ ≤ C
  exact (integrableOn_iff_integrable_of_support_subset (subset_tsupport f)).1 (Measure.integrableOn_of_bounded (IsCompact.measure_lt_top h.s).ne h.m.aestronglyMeasurable (.of_forall b))
lemma Ni.mi (h:Ni f) (k:Integrable g) : Integrable fun x=>f x*g x := k.bdd_mul h.m.aestronglyMeasurable (.of_forall h.b.choose_spec)
lemma nic (c:Continuous f) (s:HasCompactSupport f) : Ni f := ⟨c.measurable,c.bounded_above_of_compact_support s,s⟩
lemma ci2 (c:Continuous f) (s:HasCompactSupport f) (k:Continuous g) : Integrable fun x=>g x*f x^2 := Continuous.integrable_of_hasCompactSupport (by fun_prop) (s.mono fun x a z=>a (by simp [z]))
end
def Qo (a:Space→ℝ) (i:Fin 9) (ψ:Cf→ℝ) (x:Cf) : ℝ := a (x i)*∫ y,a y*ψ (update x i y)
section
variable {a:Space→ℝ} {ψ φ:Cf→ℝ}
lemma Ni.u (h:Ni ψ) (x i) : Ni fun y=>ψ (update x i y) := ⟨h.m.comp (measurable_update x),h.b.imp fun _ k _=>k _,h.s.comp_isClosedEmbedding (isClosedEmbedding_update x i)⟩
lemma Ni.u2 (h:Ni ψ) (x) {i j} (n:i≠j) : Ni fun q:Space×Space=>ψ (update (update x i q.1) j q.2) := ⟨h.m.comp (by fun_prop),h.b.imp fun _ k _=>k _,.intro (IsCompact.image h.s (f:=fun x:Cf=>(x i,x j)) (by fun_prop)) fun q k=>by
  --> ⊢ ψ (update (update x i q.1) j q.2) = 0
  contrapose! k; /-> k : ψ (update (update x i q.1) j q.2) ≠ 0  ⊢ q ∈ (fun x => (x i, x j)) '' tsupport ψ -/ exact ⟨_,subset_tsupport _ k,by simp [n]⟩⟩
lemma Ni.q (k:Ni a) (h:Ni ψ) (i) : Ni (Qo a i ψ) := by
  have := k.m; have := h.m
  --> this✝ : Measurable a;  this : Measurable ψ
  obtain ⟨A,p⟩ := k.b; obtain ⟨B,q⟩ := h.b
  --> A : ℝ;  p : ∀ (x : Space), ‖a x‖ ≤ A;  B : ℝ;  q : ∀ (x : Cf), ‖ψ x‖ ≤ B
  refine ⟨(k.m.comp (measurable_pi_apply i)).mul (StronglyMeasurable.integral_prod_right' (f:=fun q:Cf×Space=>a q.2*ψ (update q.1 i q.2)) (Measurable.stronglyMeasurable (by fun_prop))).measurable,⟨A*∫ y,‖a y‖*B,fun x=>?_⟩,.intro ((IsCompact.prod h.s k.s).image (continuous_update i)) fun x n=>?_⟩
  --> x : Cf  ⊢ ‖Qo a i ψ x‖ ≤ A * ∫ (y : Space), ‖a y‖ * B
  · exact norm_mul_le_of_le (p _) (norm_integral_le_of_norm_le (k.i.norm.mul_const B) (.of_forall fun y=>norm_mul_le_of_le le_rfl (q _)))
  --> x : Cf;  n : x ∉ (fun f => update f.1 i f.2) '' tsupport ψ ×ˢ tsupport a  ⊢ Qo a i ψ x = 0
  · contrapose! n
    --> n : Qo a i ψ x ≠ 0  ⊢ x ∈ (fun f => update f.1 i f.2) '' tsupport ψ ×ˢ tsupport a
    obtain ⟨y,e⟩ : ∃y,ψ (update x i y)≠0 := by contrapose! n; /-> n : ∀ (y : Space), ψ (update x i y) = 0  ⊢ Qo a i ψ x = 0 -/ simp [Qo,n]
    exact ⟨(update x i y,x i),⟨subset_tsupport _ e,subset_tsupport _ (left_ne_zero_of_mul n)⟩,by simp⟩
lemma Qs (a i) (ψ φ:Cf→ℝ) (x) : ∫ y,ψ (update x i y)*Qo a i φ (update x i y)=(∫ y,a y*ψ (update x i y))*∫ y,a y*φ (update x i y) := by
  rw [←integral_mul_const]; simp only [Qo,update_self,update_idem]; congr 1; funext y; /-> y : Space  ⊢ ψ (update x i y) * (a y * …) = a y * ψ (update x i y) * ∫ (y : Space), a y * φ (update x i y) -/ ring
lemma Ni.i2 (k:Ni a) {f:Space×Space→ℝ} (h:Ni f) : Integrable fun q:Space×Space=>a q.1*a q.2*f q := (k.i.mul_prod k.i).mul_bdd h.m.aestronglyMeasurable (.of_forall h.b.choose_spec)
lemma QQ (k:Ni a) (h:Ni ψ) {i j} (n:i≠j) (x) : Qo a i (Qo a j ψ) x=a (x i)*a (x j)*∫ q:Space×Space,a q.1*a q.2*ψ (update (update x i q.1) j q.2) := by
  erw [integral_prod _ (k.i2 (h.u2 x n))]
  --> ⊢ Qo a i (Qo a j ψ) x = a (x i) * a (x j) * ∫ (x_1 : Space) (y : Space), a (x_1, y).1 * a (x_1, y).2 * ψ (update (update x i (x_1, y).1) j (x_1, y).2)
  simp only [Qo,update_of_ne n.symm,←integral_const_mul]; congr! 4; /-> x✝¹ x✝ : Space  ⊢ a (x i) * (a x✝¹ * (a (x j) * (a x✝ * ψ (update (update x i x✝¹) j x✝)))) = a (x i) * a (x j) * (a x✝¹ * a x✝ * ψ (update (update x i x✝¹) j x✝)) -/ ring
lemma Qw (a:Space→ℝ) (ψ:Cf→ℝ) {i j} (n:i≠j) (x) : (∫ q:Space×Space,a q.1*a q.2*ψ (update (update x i q.1) j q.2))=∫ q:Space×Space,a q.1*a q.2*ψ (update (update x j q.1) i q.2) := by
  refine (integral_prod_swap _).symm.trans ?_
  --> ⊢ ∫ (z : Space × Space), a z.swap.1 * a z.swap.2 * ψ (update (update x i z.swap.1) j z.swap.2) ∂volume.prod volume = …
  congr 1; funext q; /-> q : Space × Space  ⊢ a q.swap.1 * a q.swap.2 * ψ (update (update x i q.swap.1) j q.swap.2) = … -/ simp only [Prod.swap,update_comm n,mul_comm]
def NS : Submodule ℝ (Cf→ℝ) where
  carrier := {f|Ni f}
  zero_mem' := nic continuous_const .zero
  add_mem' h k := ⟨h.m.add k.m,⟨_,fun x=>norm_add_le_of_le (h.b.choose_spec x) (k.b.choose_spec x)⟩,h.s.add k.s⟩
  smul_mem' c _ h := ⟨h.m.const_mul c,⟨_,fun x=>norm_mul_le_of_le (le_refl ‖c‖) (h.b.choose_spec x)⟩,h.s.mul_left (f:=fun _=>c)⟩
lemma ns (f:NS) : Ni f.1 := f.2
def QL (k:Ni a) (i:Fin 9) : Module.End ℝ NS where
  toFun f := ⟨Qo a i f.1,k.q f.2 i⟩
  map_add' f g := by ext x; /-> x : Cf  ⊢ ↑⟨Qo a i ↑(f + g), ⋯⟩ x = ↑(⟨Qo a i ↑f, ⋯⟩ + ⟨Qo a i ↑g, ⋯⟩) x -/ simp [Qo,mul_add,integral_add (k.mi ((ns f).u x i).i) (k.mi ((ns g).u x i).i)]
  map_smul' c f := by ext x; /-> x : Cf  ⊢ ↑⟨Qo a i ↑(c • f), ⋯⟩ x = ↑((RingHom.id ℝ) c • ⟨Qo a i ↑f, ⋯⟩) x -/ simp [Qo,mul_left_comm _ c,integral_const_mul]
def BL : LinearMap.BilinForm ℝ NS := LinearMap.mk₂ ℝ (fun f g:NS=>∫ x,f.1 x*g.1 x)
  (fun f g h=>by simp [add_mul,integral_add ((ns f).mi (ns h).i) ((ns g).mi (ns h).i)]) (fun c f g=>by simp [mul_assoc,integral_const_mul])
  (fun f g h=>by simp [mul_add,integral_add ((ns f).mi (ns g).i) ((ns f).mi (ns h).i)]) (fun c f g=>by simp [mul_left_comm _ c,integral_const_mul])
lemma Bp (f) : 0≤ BL f f := integral_nonneg fun _=>mul_self_nonneg _
lemma Ba (k:Ni a) (i f g) : BL (QL k i f) g=BL f (QL k i g) := slice_eq ((k.q f.2 i).mi (ns g).i) ((ns f).mi (k.q g.2 i).i) i fun x=>by
  --> ⊢ ∫ (y : Space), ↑((QL k i) f) (update x i y) * ↑g (update x i y) = ∫ (y : Space), ↑f (update x i y) * ↑((QL k i) g) (update x i y)
  change ∫ y,Qo a i f.1 (update x i y)*g.1 (update x i y)=∫ y,f.1 (update x i y)*Qo a i g.1 (update x i y)
  rw [Qs,mul_comm,←Qs]; congr 1; ext y; /-> y : Space  ⊢ Qo a i (↑f) (update x i y) * ↑g (update x i y) = ↑g (update x i y) * Qo a i (↑f) (update x i y) -/ ring
lemma Qi (k:Ni a) (i f) : QL k i (QL k i f)=(∫ y,a y^2)•QL k i f := by
  ext x; show Qo a i (Qo a i f.1) x=_*Qo a i f.1 x
  --> x : Cf  ⊢ Qo a i (Qo a i ↑f) x = (∫ (y : Space), a y ^ 2) * Qo a i (↑f) x
  simp only [Qo,update_self,update_idem,←mul_assoc,integral_mul_const,sq]; /-> ⊢ (a (x i) * ∫ (a_1 : Space), a a_1 * a a_1) * ∫ (y : Space), a y * ↑f (update x i y) = (∫ (y : Space), a y * a y) * a (x i) * ∫ (y : Space), a y * ↑f (update x i y) -/ ring
lemma cnt {V:Type} [AddCommGroup V] [Module ℝ V] (Q:Fin 9→ Module.End ℝ V) {N:ℝ} (p:0< N) (l:N≤1) (q:∀i f,Q i (Q i f)=N•Q i f) (c:∀i j f,Q i (Q j f)=Q j (Q i f)) (f:V) (s:Finset (Fin 9)) : ∀(B:LinearMap.BilinForm ℝ V) (k:ℤ),(∀f,0≤ B f f)→(∀i f g,B (Q i f) g=B f (Q i g))→0≤∑i∈s,∑j∈s,(if i=j then 0 else B f (Q i (Q j f)))-2*k*∑i∈s,B f (Q i f)+k*(k+1)*B f f := by
  induction s using Finset.induction_on with
  | empty =>
    --> ⊢ ∀ (B : LinearMap.BilinForm ℝ V) (k : ℤ), (∀ (f : V), 0 ≤ (B f) f) → … → 0 ≤ (∑ i ∈ ∅, ∑ j ∈ ∅, …) - 2 * ↑k * ∑ i ∈ ∅, (B f) ((Q i) f) + ↑k * (↑k + 1) * (B f) f
    intro B k b _
    --> B : LinearMap.BilinForm ℝ V;  k : ℤ;  b : ∀ (f : V), 0 ≤ (B f) f
    --> a✝ : ∀ (i : Fin 9) (f g : V), (B ((Q i) f)) g = (B f) ((Q i) g)
    have : 0≤ k*(k+1) := by rcases le_or_gt 0 k with h|h <;> nlinarith
    simpa using mul_nonneg (show (0:ℝ)≤ k*(k+1) by exact_mod_cast this) (b f)
  | insert m s n ih =>
    --> m : Fin 9;  n : m ∉ s
    --> ih : ∀ (B : LinearMap.BilinForm ℝ V) (k : ℤ), (∀ (f : V), 0 ≤ (B f) f) → (∀ (i : Fin 9) (f g : V), (B ((Q i) f)) g = (B f) ((Q i) g)) → 0 ≤ (∑ i ∈ s, ∑ j ∈ s, if i = j then 0 else (B f) ((Q i) ((Q j) f))) - 2 * ↑k * ∑ i ∈ s, (B f) ((Q i) f) + ↑k * (↑k + 1) * (B f) f
    --> ⊢ ∀ (B : LinearMap.BilinForm ℝ V) (k : ℤ), (∀ (f : V), 0 ≤ (B f) f) → … → 0 ≤ (∑ i ∈ insert m s, ∑ j ∈ insert m s, …) - 2 * ↑k * ∑ i ∈ insert m s, (B f) ((Q i) f) + ↑k * (↑k + 1) * (B f) f
    intro B k b a
    --> B : LinearMap.BilinForm ℝ V;  k : ℤ;  b : ∀ (f : V), 0 ≤ (B f) f
    --> a : ∀ (i : Fin 9) (f g : V), (B ((Q i) f)) g = (B f) ((Q i) g)
    have P (f) : 0≤ B f (Q m f) := by have := b (Q m f); /-> this : 0 ≤ (B ((Q m) f)) ((Q m) f) -/ simpa [a,q,p] using this
    have x := ih (B.compl₂ (Q m)) (k-1) P (fun i f g=>by simp [a,c i m])
    --> x : 0 ≤ (∑ i ∈ s, ∑ j ∈ s, if i = j then 0 else ((LinearMap.compl₂ B (Q m)) f) ((Q i) ((Q j) f))) - 2 * ↑(k - 1) * ∑ i ∈ s, ((LinearMap.compl₂ B (Q m)) f) ((Q i) f) + ↑(k - 1) * (↑(k - 1) + 1) * ((LinearMap.compl₂ B (Q m)) f) f
    have y := ih (B-B.compl₂ (Q m)) k (fun f=>by have := b (f-Q m f); simp [a,q] at this ⊢; nlinarith [P f]) (fun i f g=>by simp [a,c i m])
    --> y : 0 ≤ (∑ i ∈ s, ∑ j ∈ s, if i = j then 0 else ((B - LinearMap.compl₂ B (Q m)) f) ((Q i) ((Q j) f))) - 2 * ↑k * ∑ i ∈ s, ((B - LinearMap.compl₂ B (Q m)) f) ((Q i) f) + ↑k * (↑k + 1) * ((B - LinearMap.compl₂ B (Q m)) f) f
    have e (i j:Fin 9) (u v:ℝ) : (if i=j then 0 else u-v)=(if i=j then 0 else u)-(if i=j then 0 else v) := by split_ifs <;> simp
    simp only [LinearMap.sub_apply,LinearMap.compl₂_apply,e,Finset.sum_sub_distrib] at x y
    --> x : 0 ≤ (∑ i ∈ s, ∑ j ∈ s, if i = j then 0 else (B f) ((Q m) ((Q i) ((Q j) f)))) - 2 * ↑(k - 1) * ∑ i ∈ s, (B f) ((Q m) ((Q i) f)) + ↑(k - 1) * (↑(k - 1) + 1) * (B f) ((Q m) f)
    --> y : 0 ≤ ((∑ x ∈ s, ∑ x_1 ∈ s, if x = x_1 then 0 else (B f) ((Q x) ((Q x_1) f))) - ∑ x ∈ s, ∑ x_1 ∈ s, if x = x_1 then 0 else (B f) ((Q m) ((Q x) ((Q x_1) f)))) - 2 * ↑k * (∑ x ∈ s, (B f) ((Q x) f) - ∑ x ∈ s, (B f) ((Q m) ((Q x) f))) + ↑k * (↑k + 1) * ((B f) f - (B f) ((Q m) f))
    have u : ∑j∈s,(if m=j then 0 else B f (Q m (Q j f)))=∑j∈s,B f (Q m (Q j f)) := sc1 fun j h=>if_neg (by rintro rfl; /-> h : m ∈ s  ⊢ False -/ exact n h)
    have v : ∑j∈s,(if j=m then 0 else B f (Q j (Q m f)))=∑j∈s,B f (Q m (Q j f)) := sc1 fun j h=>by rw [c,if_neg (by rintro rfl; exact n h)]
    simp only [Finset.sum_insert n,Finset.sum_add_distrib,u,v,if_true]; push_cast at x; /-> x : 0 ≤ … - 2 * (↑k - 1) * ∑ i ∈ s, (B f) ((Q m) ((Q i) f)) + (↑k - 1) * (↑k - 1 + 1) * (B f) ((Q m) f)  ⊢ 0 ≤ 0 + ∑ j ∈ s, (B f) ((Q m) ((Q j) f)) + (∑ j ∈ s, (B f) ((Q m) ((Q j) f)) + ∑ x ∈ s, ∑ j ∈ s, if x = j then 0 else (B f) ((Q x) ((Q j) f))) - 2 * ↑k * ((B f) ((Q m) f) + ∑ i ∈ s, (B f) ((Q i) f)) + ↑k * (↑k + 1) * (B f) f -/ linarith
lemma count (k:Ni a) (h:Ni ψ) (n:∫ x,ψ x^2=1) (p:0<∫ y,a y^2) (l:∫ y,a y^2≤1) : 2*∑i,(∫ x,ψ x*Qo a i ψ x)≤∑i,∑j,(if i=j then 0 else ∫ x,ψ x*Qo a i (Qo a j ψ) x)+2 := by
  have := cnt (QL k) p l (Qi k) (fun i j f=>by
    --> i j : Fin 9;  f : ↥NS  ⊢ (QL k i) ((QL k j) f) = (QL k j) ((QL k i) f)
    by_cases e:i=j
    --> e : i = j
    · rw [e]
    --> e : ¬i = j
    ext x; show Qo a i (Qo a j f.1) x=Qo a j (Qo a i f.1) x
    --> x : Cf
    rw [QQ k (ns f) e,QQ k (ns f) (Ne.symm e),Qw a _ e]; ring) ⟨ψ,h⟩ .univ BL 1 Bp (Ba k)
  --> this : 0 ≤ (∑ i, ∑ j, if i = j then 0 else (BL ⟨ψ, h⟩) ((QL k i) ((QL k j) ⟨ψ, h⟩))) - 2 * ↑1 * ∑ i, (BL ⟨ψ, h⟩) ((QL k i) ⟨ψ, h⟩) + ↑1 * (↑1 + 1) * (BL ⟨ψ, h⟩) ⟨ψ, h⟩
  change 0≤∑i,∑j,(if i=j then 0 else ∫ x,ψ x*Qo a i (Qo a j ψ) x)-_*∑i,(∫ x,ψ x*Qo a i ψ x)+_*∫ x,ψ x*ψ x at this
  --> this : 0 ≤ ((∑ i, ∑ j, if i = j then 0 else ∫ (x : Cf), ψ x * Qo a i (Qo a j ψ) x) - 2 * ↑1 * ∑ i, ∫ (x : Cf), ψ x * Qo a i ψ x) + ↑1 * (↑1 + 1) * ∫ (x : Cf), ψ x * ψ x
  simp only [←sq,n] at this; push_cast at this; /-> this : 0 ≤ (… - 2 * 1 * ∑ i, ∫ (x : Cf), ψ x * Qo a i ψ x) + 1 * (1 + 1) * 1 -/ linarith
lemma pauli (k:Ni a) (h:Ni ψ) (n:∫ x,ψ x^2=1) (P:Pauli 5 ψ) {B:ℝ} (p:0< B) (l:∫ y,a y^2≤ B) : ∑i,(∫ x,ψ x*Qo a i ψ x)≤2*B := by
  let f:NS := ⟨ψ,h⟩
  have Z (i j:Fin 9) (e:i≠j) (s:i.val<5↔j.val<5) : QL k i (QL k j f)=0 := by
    ext x; show Qo a i (Qo a j ψ) x=0
    --> x : Cf
    have w := Qw a ψ e x
    --> w : ∫ (q : Space × Space), a q.1 * a q.2 * ψ (update (update x i q.1) j q.2) = ∫ (q : Space × Space), a q.1 * a q.2 * ψ (update (update x j q.1) i q.2)
    have this (y z) : ψ (update (update x j y) i z)=-ψ (update (update x i y) j z) := by
      rw [←P i j e s]; congr 1; funext m; simp only [comp,update_apply,Equiv.swap_apply_def]; /-> m : Fin 9  ⊢ (if m = i then z else if m = j then y else x m) = if (if m = i then j else if m = j then i else m) = j then z else if (if m = i then j else if m = j then i else m) = i then y else x (if m = i then j else if m = j then i else m) -/ grind
    simp only [this,mul_neg,integral_neg] at w
    --> w : … = -∫ (a_1 : Space × Space), a a_1.1 * a a_1.2 * ψ (update (update x i a_1.1) j a_1.2)
    rw [QQ k h e]; /-> ⊢ a (x i) * a (x j) * ∫ (q : Space × Space), a q.1 * a q.2 * ψ (update (update x i q.1) j q.2) = 0 -/ exact mul_eq_zero_of_right _ (by linarith)
  have S (s:Finset (Fin 9)) (e:∀i∈s,∀j∈s,(i.val<5↔j.val<5)) : ∑i∈s,BL f (QL k i f)≤ B := by
    let g := ∑i∈s,QL k i f
    have a1 : BL g f=BL f g := by simp [g,Ba]
    have a2 : BL g g=(∫ y,a y^2)*BL f g := by
      have this (i) (m:i∈s) : BL (QL k i f) g=(∫ y,a y^2)*BL f (QL k i f) := by
        rw [Ba,map_sum,Finset.sum_eq_single_of_mem i m fun j o n=>Z i j n.symm (e i m j o),Qi]; /-> ⊢ (BL f) ((∫ (y : Space), a y ^ 2) • (QL k i) f) = (∫ (y : Space), a y ^ 2) * (BL f) ((QL k i) f) -/ simp
      rw [LinearMap.BilinForm.sum_left,sc1 this,map_sum,Finset.mul_sum]
    have a3 : BL f f=1 := by simp only [sq] at n; /-> n : ∫ (x : Cf), ψ x * ψ x = 1 -/ exact n
    have := Bp (B•f-g)
    --> this : 0 ≤ (BL (B • f - g)) (B • f - g)
    simp only [map_sub,map_smul,LinearMap.sub_apply,LinearMap.smul_apply,smul_eq_mul,a1,a2,a3] at this
    --> this : 0 ≤ B * (B * 1 - (BL f) g) - (B * (BL f) g - (∫ (y : Space), a y ^ 2) * (BL f) g)
    rw [←map_sum]; change BL f g≤ B
    by_contra! c; /-> c : B < (BL f) g  ⊢ False -/ nlinarith [mul_le_mul_of_nonneg_right l (p.trans c).le]
  rw [←Finset.sum_filter_add_sum_filter_not _ fun i:Fin 9=>i.val<5,two_mul]
  --> ⊢ (∑ x with ↑x < 5, ∫ (x_1 : Cf), ψ x_1 * Qo a x ψ x_1) + ∑ x with ¬↑x < 5, ∫ (x_1 : Cf), ψ x_1 * Qo a x ψ x_1 ≤ B + B
  exact add_le_add (S _ (by decide)) (S _ (by decide))
lemma bazley {b} (k:Ni a) (k':Ni b) (h:St ψ) (d:∀x,a x*b x=0) {U:ℝ→ℝ} (c:Continuous U) (p:∀r,0< U r) {L D E:ℝ} (l:0≤ L)
    (A:HI (fun q:Space×Space=>a q.1^2*a q.2^2*U ‖q.1-q.2‖) D) (B:HI (fun q:Space×Space=>b q.1^2*b q.2^2*U ‖q.1-q.2‖) E) (ld:L*D≤1) (le:L*E≤1) {i j} (n:i≠j) :
    L*(∫ x,ψ x*Qo a i (Qo a j ψ) x)+L*(∫ x,ψ x*Qo b i (Qo b j ψ) x)≤∫ x:Cf,(U ‖x i-x j‖)⁻¹*ψ x^2 := by
  have cp := h.d.continuous
  --> cp : Continuous ψ
  have N := nic cp h.s
  --> N : Ni ψ
  have ci := c.inv₀ fun r=>(p r).ne'
  --> ci : Continuous U⁻¹
  have I {a} (k:Ni a) := (hi (N.mi (k.q (k.q N j) i).i)).mul L
  --> I : ∀ {a : Space → ℝ}, Ni a → HI (fun x => L * (ψ x * Qo a i (Qo a j ψ) x)) (L * ∫ (x : Cf), ψ x * Qo a i (Qo a j ψ) x)
  refine sub_nonneg.1 (slice2 ((hi (ci2 (g:=fun x:Cf=>(U ‖x i-x j‖)⁻¹) cp h.s (ci.comp (by fun_prop)))).sub ((I k).add (I k'))) n.symm fun x=>?_)
  --> x : Fin 9 → Space
  --> ⊢ 0 ≤ ∫ (z : Space) (y : Space), (U ‖update (update x i z) j y i - update (update x i z) j y j‖)⁻¹ * ψ (update (update x i z) j y) ^ 2 - (L * (ψ (update (update x i z) j y) * Qo a i (Qo a j ψ) (update (update x i z) j y)) + L * (ψ (update (update x i z) j y) * Qo b i (Qo b j ψ) (update (update x i z) j y)))
  have e (y z u v) : update (update (update (update x i y) j z) i u) j v=update (update x i u) j v := by rw [update_comm n.symm]; /-> ⊢ update (update (update (update x i y) i u) j z) j v = update (update x i u) j v -/ simp
  simp only [QQ k N n,QQ k' N n,e,update_self,update_of_ne n]
  --> ⊢ 0 ≤ ∫ (z : Space) (y : Space), (U ‖z - y‖)⁻¹ * ψ (update (update x i z) j y) ^ 2 - (L * (ψ (update (update x i z) j y) * (a z * a y * ∫ (q : Space × Space), a q.1 * a q.2 * ψ (update (update x i q.1) j q.2))) + L * (ψ (update (update x i z) j y) * (b z * b y * ∫ (q : Space × Space), b q.1 * b q.2 * ψ (update (update x i q.1) j q.2))))
  have u := hi (k.i2 (N.u2 x n)); have v := hi (k'.i2 (N.u2 x n))
  --> u : HI (fun q => a q.1 * a q.2 * ψ (update (update x i q.1) j q.2)) (∫ (x_1 : Space × Space), a x_1.1 * a x_1.2 * ψ (update (update x i x_1.1) j x_1.2))
  --> v : HI (fun q => b q.1 * b q.2 * ψ (update (update x i q.1) j q.2)) (∫ (x_1 : Space × Space), b x_1.1 * b x_1.2 * ψ (update (update x i x_1.1) j x_1.2))
  generalize (∫ q:Space×Space,a q.1*a q.2*ψ (update (update x i q.1) j q.2))=s at u ⊢
  --> s : ℝ;  u : HI (fun q => a q.1 * a q.2 * ψ (update (update x i q.1) j q.2)) s
  --> ⊢ 0 ≤ ∫ (z : Space) (y : Space), … - (L * (ψ (update (update x i z) j y) * (a z * a y * s)) + …)
  generalize (∫ q:Space×Space,b q.1*b q.2*ψ (update (update x i q.1) j q.2))=t at v ⊢
  --> t : ℝ;  v : HI (fun q => b q.1 * b q.2 * ψ (update (update x i q.1) j q.2)) t
  --> ⊢ 0 ≤ ∫ (z : Space) (y : Space), … - (… + L * (ψ (update (update x i z) j y) * (b z * b y * t)))
  have w := (hi (ci2 (g:=fun q:Space×Space=>(U ‖q.1-q.2‖)⁻¹) (by fun_prop) (N.u2 x n).s (ci.comp (by fun_prop)))).sub ((u.mul (L*s)).add (v.mul (L*t)))
  --> w : HI (fun x_1 => (U ‖x_1.1 - x_1.2‖)⁻¹ * ψ (update (update x i x_1.1) j x_1.2) ^ 2 - (L * s * (a x_1.1 * a x_1.2 * ψ (update (update x i x_1.1) j x_1.2)) + L * t * (b x_1.1 * b x_1.2 * ψ (update (update x i x_1.1) j x_1.2)))) ((∫ (x_1 : Space × Space), (U ‖x_1.1 - x_1.2‖)⁻¹ * ψ (update (update x i x_1.1) j x_1.2) ^ 2) - (L * s * s + L * t * t))
  have z := ((w.sub ((u.mul (L*s)).add (v.mul (L*t)))).add ((A.mul ((L*s)^2)).add (B.mul ((L*t)^2)))).nn fun q=>by
    --> q : Space × Space  ⊢ (long)
    have P := p ‖q.1-q.2‖
    --> P : 0 < U ‖q.1 - q.2‖  ⊢ (long)
    generalize U ‖q.1-q.2‖=W at P ⊢; generalize ψ _=y
    --> W : ℝ;  P : 0 < W;  y : ℝ
    --> ⊢ 0 ≤ W⁻¹ * y ^ 2 - (L * s * (a q.1 * a q.2 * y) + L * t * (b q.1 * b q.2 * y)) - (L * s * (a q.1 * a q.2 * y) + L * t * (b q.1 * b q.2 * y)) + ((L * s) ^ 2 * (a q.1 ^ 2 * a q.2 ^ 2 * W) + (L * t) ^ 2 * (b q.1 ^ 2 * b q.2 ^ 2 * W))
    have : 0≤ W⁻¹*y^2-2*y*(L*s*a q.1*a q.2+L*t*b q.1*b q.2)+W*(L*s*a q.1*a q.2+L*t*b q.1*b q.2)^2 := by
      generalize L*s*a q.1*a q.2+L*t*b q.1*b q.2=z
      --> z : ℝ  ⊢ 0 ≤ W⁻¹ * y ^ 2 - 2 * y * z + W * z ^ 2
      exact (show 0≤(y-W*z)^2/W by positivity).trans_eq (by field_simp; /-> ⊢ (y - W * z) ^ 2 = y * (y - W * z * 2) + W ^ 2 * z ^ 2 -/ ring)
    linear_combination this+2*W*L^2*s*t*a q.2*b q.2*d q.1
  --> z : 0 ≤ (∫ (x_1 : Space × Space), (U ‖x_1.1 - x_1.2‖)⁻¹ * ψ (update (update x i x_1.1) j x_1.2) ^ 2) - (L * s * s + L * t * t) - (L * s * s + L * t * t) + ((L * s) ^ 2 * D + (L * t) ^ 2 * E)
  have f := w.2.symm.trans (integral_prod _ w.1)
  --> f : (∫ (x_1 : Space × Space), (U ‖x_1.1 - x_1.2‖)⁻¹ * ψ (update (update x i x_1.1) j x_1.2) ^ 2) - (L * s * s + L * t * t) = ∫ (x_1 : Space) (y : Space), (U ‖(x_1, y).1 - (x_1, y).2‖)⁻¹ * ψ (update (update x i (x_1, y).1) j (x_1, y).2) ^ 2 - (L * s * (a (x_1, y).1 * a (x_1, y).2 * ψ (update (update x i (x_1, y).1) j (x_1, y).2)) + L * t * (b (x_1, y).1 * b (x_1, y).2 * ψ (update (update x i (x_1, y).1) j (x_1, y).2)))
  refine le_of_le_of_eq ?_ (f.trans ?_)
  --> ⊢ 0 ≤ (∫ (x_1 : Space × Space), (U ‖x_1.1 - x_1.2‖)⁻¹ * ψ (update (update x i x_1.1) j x_1.2) ^ 2) - (L * s * s + L * t * t)
  · linarith [mul_le_mul_of_nonneg_left ld (mul_nonneg l (sq_nonneg s)),mul_le_mul_of_nonneg_left le (mul_nonneg l (sq_nonneg t))]
  --> ⊢ ∫ (x_1 : Space) (y : Space), (U ‖(x_1, y).1 - (x_1, y).2‖)⁻¹ * ψ (update (update x i (x_1, y).1) j (x_1, y).2) ^ 2 - (L * s * (a (x_1, y).1 * a (x_1, y).2 * ψ (update (update x i (x_1, y).1) j (x_1, y).2)) + L * t * (b (x_1, y).1 * b (x_1, y).2 * ψ (update (update x i (x_1, y).1) j (x_1, y).2))) = …
  · congr 1; funext y; congr 1; funext z; ring
end
lemma aene {i j:Fin 9} (n:i≠j) : ∀ᵐ x:Cf,0<‖x i-x j‖ := …  -- left out, as it's much like another proof
lemma mfield {s:ℝ} (h:0< s) (n) (e μ:ℕ→ℝ) (P:ℕ→ Space) (p:∀l∈rg n,0< e l) (x:Cf) (a:Fin 9→ℝ) :
    2*∑i,a i*∑l∈rg n,μ l*(ga (e l*(2*s)/(e l+2*s)) (P l) (x i)*vo (e l+2*s))≤∑i,∑j,a i*a j*ga s (x i) (x j)+vo (4*s)*∑l∈rg n,∑m∈rg n,μ l*μ m*(ga (e l*e m/(e l+e m)) (P l) (P m)*vo (e l+e m)) := by
  have v := vo_pos (a:=4*s) (by linarith)
  --> v : 0 < vo (4 * s)
  have A (i j) : HI (fun z=>(vo (4*s))⁻¹*(ga (2*s) (x i) z*ga (2*s) (x j) z)) (ga s (x i) (x j)) := ((ga_ov (by linarith) _ _).mul _).cg (fun _=>rfl) (by
    --> i j : Fin 9
    --> ⊢ ga s (x i) (x j) = (vo (4 * s))⁻¹ * (ga (2 * s * (2 * s) / (2 * s + 2 * s)) (x i) (x j) * vo (2 * s + 2 * s))
    rw [show 2*s*(2*s)/(2*s+2*s)=s by field_simp; ring,show 2*s+2*s=4*s by ring]; generalize vo (4*s)=w at v; /-> w : ℝ;  v : 0 < w  ⊢ ga s (x i) (x j) = w⁻¹ * (ga s (x i) (x j) * w) -/ field_simp)
  refine ((HI.sum _ fun i _=>(HI.sum _ fun l m=>(ga_ov (by linarith [p l m]) _ _).mul _).mul _).mul 2).le ((HI.sum _ fun i _=>HI.sum _ fun j _=>(A i j).mul _).add ((HI.sum _ fun l a=>HI.sum _ fun m b=>(ga_ov (add_pos (p l a) (p m b)) _ _).mul _).mul _)) fun z=>?_
  --> z : Space
  --> ⊢ 2 * ∑ i, a i * ∑ i_1 ∈ rg n, μ i_1 * (ga (e i_1) (P i_1) z * ga (2 * s) (x i) z) ≤ ∑ i, ∑ i_1, a i * a i_1 * ((vo (4 * s))⁻¹ * (ga (2 * s) (x i) z * ga (2 * s) (x i_1) z)) + vo (4 * s) * ∑ i ∈ rg n, ∑ i_1 ∈ rg n, μ i * μ i_1 * (ga (e i) (P i) z * ga (e i_1) (P i_1) z)
  generalize vo (4*s)=w at v
  --> w : ℝ;  v : 0 < w  ⊢ … ≤ ∑ i, ∑ i_1, a i * a i_1 * (w⁻¹ * …) + w * …
  have this (y z:ℝ) : 2*(y*z)≤ w⁻¹*(y*y)+w*(z*z) := by field_simp; /-> ⊢ 2 * y * z * w ≤ y ^ 2 + z ^ 2 * w ^ 2 -/ nlinarith [sq_nonneg (y-w*z)]
  refine le_trans (le_of_eq ?_) ((this (∑i,a i*ga (2*s) (x i) z) (∑l∈rg n,μ l*ga (e l) (P l) z)).trans_eq (congrArg₂ _ ?_ ?_)) <;> (rw [Finset.sum_mul_sum]; simp only [Finset.mul_sum]; sc; ring)
lemma trn {f:ℝ→ℝ} (c:Continuous f) (a b P) : Ni (tr a b f P) := by
  obtain ⟨C,h⟩ := (isCompact_Icc (a:=a) (b:=b)).exists_bound_of_continuousOn c.continuousOn
  --> C : ℝ;  h : ∀ x ∈ Icc a b, ‖f x‖ ≤ C
  refine ⟨by unfold tr; fun_prop,⟨max C 0,fun x=>?_⟩,.intro (isCompact_closedBall P b) fun x n=>?_⟩
  --> x : Space  ⊢ ‖tr a b f P x‖ ≤ max C 0
  · unfold tr ch; split_ifs with k
    --> k : a < ‖x - P‖ ∧ ‖x - P‖ ≤ b  ⊢ ‖1 * f ‖x - P‖‖ ≤ max C 0
    · rw [one_mul]; /-> ⊢ ‖f ‖x - P‖‖ ≤ max C 0 -/ exact le_max_of_le_left (h _ ⟨k.1.le,k.2⟩)
    --> k : ¬(a < ‖x - P‖ ∧ ‖x - P‖ ≤ b)  ⊢ ‖0 * f ‖x - P‖‖ ≤ max C 0
    · simp
  --> x : Space;  n : x ∉ Metric.closedBall P b  ⊢ tr a b f P x = 0
  · rw [mem_closedBall_iff_norm] at n; /-> n : ¬‖x - P‖ ≤ b -/ simp [tr,ch,n]
lemma radi {f:ℝ→ℝ} (c:Continuous f) {a b} (p:0≤ a) (l:a≤ b) (P) : HI (tr a b f P) (∫ r in a..b,4*π*(r^2*f r)) :=
  (shell P (F:=fun x=>f ‖x-P‖) (H:=fun r _=>r^2*f r) (by fun_prop) (by fun_prop) (fun r h q=>by rw [om_r P h.le]) p l).cg (fun _=>rfl) (by simp only [nu_c])
lemma conv {a b:ℝ} (p:0< a) (q:0< b) (P) {U:Space→ℝ} (h:Ni U) : HI (fun x:Space×Space=>ga a P x.1*ga b P x.2*U (x.1-x.2)) (vo (a+b)*∫ z,U z*ga (a*b/(a+b)) 0 z) := by
  have I : Integrable fun x:Space×Space=>ga a P x.1*ga b P x.2*U (x.1-x.2) := ((ga_int p P).pr (ga_int q P)).1.mul_bdd (h.m.comp (by fun_prop)).aestronglyMeasurable (.of_forall fun x=>h.b.choose_spec _)
  have m := measurePreserving_add_prod (volume:Measure Space) volume
  --> m : MeasurePreserving (fun z => (z.1 + z.2, z.2)) (volume.prod volume) (volume.prod volume)
  refine ⟨I,?_⟩
  --> ⊢ ∫ (x : Space × Space), … x = vo (a + b) * …
  rw [Measure.volume_eq_prod,←m.map_eq,integral_map m.aemeasurable (by rw [m.map_eq]; exact I.1),←integral_const_mul]
  --> ⊢ ∫ (x : Space × Space), ga a P (x.1 + x.2, x.2).1 * ga b P (x.1 + x.2, x.2).2 * U ((x.1 + x.2, x.2).1 - (x.1 + x.2, x.2).2) ∂volume.prod volume = ∫ (a_1 : Space), vo (a + b) * (U a_1 * ga (a * b / (a + b)) 0 a_1)
  refine (integral_prod _ (m.integrable_comp_of_integrable I)).trans ?_
  --> ⊢ ∫ (x : Space) (y : Space), ((fun x => ga a P x.1 * ga b P x.2 * U (x.1 - x.2)) ∘ fun z => (z.1 + z.2, z.2)) (x, y) = …
  congr 1; funext z
  --> z : Space  ⊢ ∫ (y : Space), … (z, y) = vo (a + b) * (U z * ga (a * b / (a + b)) 0 z)
  refine (((ga_ov (add_pos p q) (P-z) P).mul (U z)).cg (fun y=>?_) ?_).2
  --> y : Space  ⊢ … = U z * (ga a (P - z) y * ga b P y)
  · simp [ga,show z+y-P=y-(P-z) by abel]; /-> ⊢ rexp (-(a * ‖y - (P - z)‖ ^ 2)) * rexp (-(b * ‖y - P‖ ^ 2)) * U z = U z * (rexp (-(a * ‖y - (P - z)‖ ^ 2)) * rexp (-(b * ‖y - P‖ ^ 2))) -/ ring
  --> ⊢ vo (a + b) * (U z * ga (a * b / (a + b)) 0 z) = U z * (ga (a * b / (a + b)) (P - z) P * vo (a + b))
  · simp [ga]; /-> ⊢ vo (a + b) * (U z * rexp (-(a * b / (a + b) * ‖z‖ ^ 2))) = U z * (rexp (-(a * b / (a + b) * ‖z‖ ^ 2)) * vo (a + b)) -/ ring

end
end
section
open MeasureTheory Real Set Function Numerics
noncomputable section
set_option maxHeartbeats 1000000
lemma grid {n:ℕ} (p:0< n) {a b r:ℝ} (l:a≤ r) (u:r≤ b) : ∃m< n,gd n m a b≤ r∧r≤ gd n (m+1) a b := by
  by_contra! h
  --> h : ∀ m < n, gd n m a b ≤ r → gd n (m + 1) a b < r  ⊢ False
  have k (m) : m≤ n→ gd n m a b≤ r := by
    induction m with
    --> ⊢ 0 ≤ n → gd n 0 a b ≤ r
    | zero => simp [gd,l]
    --> i : m ≤ n → gd n m a b ≤ r  ⊢ m + 1 ≤ n → gd n (m + 1) a b ≤ r
    | succ m i => exact fun q=>(h m q (i (by omega))).le
  have := h (n-1) (by omega) (k _ (by omega))
  --> this : gd n (n - 1 + 1) a b < r
  rw [Nat.sub_add_cancel p] at this; simp [gd,p.ne'] at this; /-> this : b < r -/ linarith
lemma gd0 (n a b) : gd n 0 a b=a := by simp [gd]
lemma gdn {n} (p:0< n) (a b) : gd n n a b=b := by simp [gd,p.ne']
lemma gds (n m a b) : gd n (m+1) a b-gd n m a b=(b-a)/n := by simp only [gd]; push_cast; /-> ⊢ a + (b - a) * (↑m + 1) / ↑n - (a + (b - a) * ↑m / ↑n) = (b - a) / ↑n -/ ring
lemma gdl {n a b} (p:0< n) (l:a< b) (m) : gd n m a b< gd n (m+1) a b := by rw [←sub_pos,gds]; have := sub_pos.2 l; /-> this : 0 < b - a  ⊢ 0 < (b - a) / ↑n -/ positivity
lemma gda {a b} (l:a< b) (n m) : a≤ gd n m a b := by have := sub_pos.2 l; /-> this : 0 < b - a -/ exact le_add_of_nonneg_right (by positivity)
def rf (e:ℕ) (r:ℝ) : ℝ := ∑n∈Finset.range (rn e),rc e n*exp (-ra e n*r^2)
@[fun_prop] lemma rf_c (e) : Continuous (rf e) := by unfold rf; /-> ⊢ Continuous fun r => ∑ n ∈ rg (rn e), rc e n * rexp (-ra e n * r ^ 2) -/ fun_prop
lemma rlb (F:Facts) (e) (h:e<27) {x y r:ℝ} (p:0≤ x) (a:x≤ r) (b:r≤ y) : rl e x y≤ rf e r∧rf e r≤ rl e y x := by
  have A : x^2≤ r^2 := by gcongr
  have B : r^2≤ y^2 := by nlinarith
  constructor <;> refine Finset.sum_le_sum fun n m=>?_ <;> have := F.2.1.1 e h n (by simpa using m) <;> split_ifs with w
  --> n : ℕ;  m : n ∈ rg (rn e);  this : 0 ≤ ra e n;  w : 0 ≤ rc e n
  --> ⊢ rc e n * rexp (-ra e n * y ^ 2) ≤ rc e n * rexp (-ra e n * r ^ 2)
  all_goals first | exact mul_le_mul_of_nonneg_left (exp_le_exp.2 (by nlinarith)) w | exact mul_le_mul_of_nonpos_left (exp_le_exp.2 (by nlinarith)) (not_le.1 w).le
def qf (Y:ℕ→ℝ) (u v w:ℝ) := Y 0*u^2+2*Y 1*u*v+2*Y 2*u*w+Y 3*v^2+2*Y 4*v*w+Y 5*w^2
lemma p3p {a b c d e f} (h:0< p3 a b c d e f) (u v w:ℝ) : 0≤ a*u^2+2*b*u*v+2*c*u*w+d*v^2+2*e*v*w+f*w^2 := by
  simp only [p3,lt_min_iff] at h; obtain ⟨A,B,C⟩ := h
  --> A : 0 < a;  B : 0 < a * d - b * b;  C : 0 < (a * d - b * b) * (a * f - c * c) - (a * e - b * c) ^ 2
  refine nonneg_of_mul_nonneg_right ?_ (mul_pos A B)
  --> ⊢ 0 ≤ a * (a * d - b * b) * (a * u ^ 2 + 2 * b * u * v + 2 * c * u * w + d * v ^ 2 + 2 * e * v * w + f * w ^ 2)
  linarith [mul_nonneg B.le (sq_nonneg (a*u+b*v+c*w)),sq_nonneg ((a*d-b*b)*v+(a*e-b*c)*w),mul_nonneg C.le (sq_nonneg w)]
def qd (Y:ℕ→ℝ) (u v w d f g:ℝ) := 2*((Y 0*u+Y 1*v+Y 2*w)*d+(Y 1*u+Y 3*v+Y 4*w)*u*f+(Y 2*u+Y 4*v+Y 5*w)*u*g)
lemma rqp {p q f g} (Y E:ℕ→ℝ) (P:0< p) (h:0< rq p q f g (Y 0) (Y 1) (Y 2) (Y 3) (Y 4) (Y 5) (E 0) (E 1) (E 2) (E 3) (E 4) (E 5)) (u v w d) : qd Y u v w d f g≤ p*d^2+q*u^2-qf E u v w := by
  have a := p3p h u v w
  --> a : 0 ≤ (q - E 0 - 2 * f * Y 1 - 2 * g * Y 2 - Y 0 * Y 0 / p) * u ^ 2 + 2 * (-E 1 - f * Y 3 - g * Y 4 - Y 0 * Y 1 / p) * u * v + 2 * (-E 2 - f * Y 4 - g * Y 5 - Y 0 * Y 2 / p) * u * w + (-E 3 - Y 1 * Y 1 / p) * v ^ 2 + 2 * (-E 4 - Y 1 * Y 2 / p) * v * w + (-E 5 - Y 2 * Y 2 / p) * w ^ 2
  have b (z:ℝ) : 2*z*d≤ p*d^2+z^2/p := by field_simp; /-> ⊢ 2 * z * d * p ≤ d ^ 2 * p ^ 2 + z ^ 2 -/ nlinarith [sq_nonneg (p*d-z)]
  unfold qd qf; /-> ⊢ 2 * ((Y 0 * u + Y 1 * v + Y 2 * w) * d + (Y 1 * u + Y 3 * v + Y 4 * w) * u * f + (Y 2 * u + Y 4 * v + Y 5 * w) * u * g) ≤ p * d ^ 2 + q * u ^ 2 - (E 0 * u ^ 2 + 2 * E 1 * u * v + 2 * E 2 * u * w + E 3 * v ^ 2 + 2 * E 4 * v * w + E 5 * w ^ 2) -/ linear_combination a+b (Y 0*u+Y 1*v+Y 2*w)
lemma qdc {Y u v w d f g a b c e K} (F:a≤ f∧f≤ b) (G:c≤ g∧g≤ e) (h:qd Y u v w d a c≤ K) (i:qd Y u v w d a e≤ K) (j:qd Y u v w d b c≤ K) (k:qd Y u v w d b e≤ K) : qd Y u v w d f g≤ K := by
  have L (z:ℝ) {a f b:ℝ} (h:a≤ f∧f≤ b) : z*f≤ z*a∨z*f≤ z*b := (le_total z 0).imp (mul_le_mul_of_nonpos_left h.1) (mul_le_mul_of_nonneg_left h.2)
  unfold qd at *
  --> h : 2 * ((Y 0 * u + Y 1 * v + Y 2 * w) * d + (Y 1 * u + Y 3 * v + Y 4 * w) * u * a + (Y 2 * u + Y 4 * v + Y 5 * w) * u * c) ≤ K
  --> i : 2 * ((Y 0 * u + Y 1 * v + Y 2 * w) * d + (Y 1 * u + Y 3 * v + Y 4 * w) * u * a + (Y 2 * u + Y 4 * v + Y 5 * w) * u * e) ≤ K
  --> j : 2 * ((Y 0 * u + Y 1 * v + Y 2 * w) * d + (Y 1 * u + Y 3 * v + Y 4 * w) * u * b + (Y 2 * u + Y 4 * v + Y 5 * w) * u * c) ≤ K
  --> k : 2 * ((Y 0 * u + Y 1 * v + Y 2 * w) * d + (Y 1 * u + Y 3 * v + Y 4 * w) * u * b + (Y 2 * u + Y 4 * v + Y 5 * w) * u * e) ≤ K
  --> ⊢ 2 * ((Y 0 * u + Y 1 * v + Y 2 * w) * d + (Y 1 * u + Y 3 * v + Y 4 * w) * u * f + (Y 2 * u + Y 4 * v + Y 5 * w) * u * g) ≤ K
  rcases L ((Y 1*u+Y 3*v+Y 4*w)*u) F with x|x <;> rcases L ((Y 2*u+Y 4*v+Y 5*w)*u) G with y|y <;> linarith
lemma mmb {x y r l f h:ℝ} (p:0≤ x) (a:x≤ r) (b:r≤ y) (k:l≤ f∧f≤ h) : min (x^2*l) (y^2*l)≤ r^2*f∧r^2*f≤ max (x^2*h) (y^2*h) := by
  have A : x^2≤ r^2 := by gcongr
  have B : r^2≤ y^2 := by nlinarith
  have := sq_nonneg r
  --> this : 0 ≤ r ^ 2
  obtain ⟨_,_⟩ := k
  --> left✝ : l ≤ f;  right✝ : f ≤ h
  exact ⟨min_le_iff.2 ((le_total 0 l).imp (fun _=>by nlinarith) fun _=>by nlinarith),le_max_iff.2 ((le_total h 0).imp (fun _=>by nlinarith) fun _=>by nlinarith)⟩
def th (i p:ℕ) (r:ℝ) : ℝ := if p=0 then 1 else 1-rf (7+(2*i+1)) r
@[fun_prop] lemma th_c (i p) : Continuous (th i p) := by unfold th; /-> ⊢ Continuous fun r => if p = 0 then 1 else 1 - rf (7 + (2 * i + 1)) r -/ split_ifs <;> fun_prop
lemma zcp (i) : 0< zc i := by unfold zc; /-> ⊢ 0 < ↑(if i = 1 then 1 else 4) -/ split_ifs <;> norm_num
lemma rcp (F:Facts) {c p n x y r} (C:c<6) (P:p<2) (h:0< rcell c p n x y) (o:0< x) (a:x≤ r) (b:r≤ y) : 0< th (c/2) p r∧∀m<2,∀u v w d,qd (yy c p (n+m)) u v w d (r^2*rf (14+c) r) (r^2*rf (20+c) r)≤ r^2*th (c/2) p r*d^2+(r^2*rf (2*(c/2)+p) r-2*zc (c/2)*r+2*(c%2:ℕ)*th (c/2) p r)*u^2-qf (fun j=>(yy c p (n+1) j-yy c p n j)/(y-x)) u v w := by
  unfold rcell at h; extract_lets Y E t U q G S T at h
  --> Y : ℕ → ℕ → ℝ;  E : ℕ → ℝ;  t U q : ℝ;  G : ℕ → ℕ → ℝ;  S : ℕ → ℝ → ℝ → ℝ;  T : ℕ → ℝ
  --> h : 0 < min t (min (T 0) (T 1))
  have R (e l) := rlb F e l o.le a b
  --> R : ∀ e < 27, rl e x y ≤ rf e r ∧ rf e r ≤ rl e y x
  have tl : t≤ th (c/2) p r := by
    simp only [t,th]; split_ifs; simp; /-> h✝ : ¬p = 0  ⊢ 1 - rl (7 + (2 * (c / 2) + 1)) y x ≤ 1 - rf (7 + (2 * (c / 2) + 1)) r -/ linarith [(R (7+(2*(c/2)+1)) (by omega)).2]
  obtain ⟨tp,h⟩ := lt_min_iff.1 h
  --> tp : 0 < t;  h : 0 < min (T 0) (T 1)
  refine ⟨tp.trans_le tl,fun m M u v w d=>?_⟩
  --> m : ℕ;  M : m < 2;  u v w d : ℝ
  have k : 0< T m := by interval_cases m; /-> M : 0 < 2  ⊢ 0 < T 0 -/ exacts [(lt_min_iff.1 h).1,(lt_min_iff.1 h).2]
  simp only [T,lt_min_iff] at k
  --> k : (0 < S m (G 0 0) (G 1 0) ∧ 0 < S m (G 0 0) (G 1 1)) ∧ 0 < S m (G 0 1) (G 1 0) ∧ 0 < S m (G 0 1) (G 1 1)
  have Q {f g} (h:0< S m f g) := rqp (Y m) E (show 0< x^2*t by positivity) h u v w d
  --> Q : ∀ {f g : ℝ}, 0 < S m f g → qd (Y m) u v w d f g ≤ x ^ 2 * t * d ^ 2 + q * u ^ 2 - qf E u v w
  refine (qdc (mmb o.le a b (R (14+c) (by omega))) (mmb o.le a b (R (20+c) (by omega))) (Q k.1.1) (Q k.1.2) (Q k.2.1) (Q k.2.2)).trans (sub_le_sub_right (add_le_add (by gcongr) (mul_le_mul_of_nonneg_right ?_ (sq_nonneg _))) _)
  --> ⊢ q ≤ r ^ 2 * rf (2 * (c / 2) + p) r - 2 * zc (c / 2) * r + 2 * ↑(c % 2) * th (c / 2) p r
  have := zcp (c/2)
  --> this : 0 < zc (c / 2)
  exact add_le_add (sub_le_sub (mmb o.le a b (R _ (by omega))).1 (by gcongr)) (by gcongr)
lemma ric (F:Facts) {c p} (C:c<6) (P:p<2) (o:0< rb (c/2) p) (l:rb (c/2) p< rb (c/2) (p+1)) {u d v w:ℝ→ℝ} (U:∀r,HasDerivAt u (d r) r) (D:Continuous d) (V:∀r,HasDerivAt v (r^2*rf (14+c) r*u r) r) (W:∀r,HasDerivAt w (r^2*rf (20+c) r*u r) r) :
    let G := fun n r=>qf (yy c p n) (u r) (v r) (w r)
    G (cn c) (rb (c/2) (p+1))-G 0 (rb (c/2) p)≤ pc (zc (c/2)) (2*(c%2:ℕ)) (rb (c/2) p) (rb (c/2) (p+1)) (th (c/2) p) (rf (2*(c/2)+p)) u d := by
  intro G
  --> G : ℕ → ℝ → ℝ
  --> ⊢ G (cn c) (rb (c / 2) (p + 1)) - G 0 (rb (c / 2) p) ≤ pc (zc (c / 2)) (2 * ↑(c % 2)) (rb (c / 2) p) (rb (c / 2) (p + 1)) (th (c / 2) p) (rf (2 * (c / 2) + p)) u d
  obtain ⟨N,h,-⟩ := F.2.2.1 c C
  --> N : 0 < cn c
  --> h : ∀ p < 2, ∀ n < cn c, 0 < rcell c p n (gd (cn c) n (rb (c / 2) p) (rb (c / 2) (p + 1))) (gd (cn c) (n + 1) (rb (c / 2) p) (rb (c / 2) (p + 1)))
  have := cod U; have := cod V; have := cod W
  --> this✝¹ : Continuous u;  this✝ : Continuous v;  this : Continuous w
  have K {n x y} (h:0< rcell c p n x y) (o:0< x) (l:x< y) : G (n+1) y-G n x≤ pc (zc (c/2)) (2*(c%2:ℕ)) x y (th (c/2) p) (rf (2*(c/2)+p)) u d := by
    have z := sub_pos.2 l
    --> z : 0 < y - x
    obtain ⟨E,e⟩ : ∃E,E=fun j=>(yy c p (n+1) j-yy c p n j)/(y-x) := ⟨_,rfl⟩
    have e' : yy c p (n+1)=fun j=>yy c p n j+(y-x)*E j := by ext j; rw [e]; field_simp; /-> j : ℕ  ⊢ yy c p (n + 1) j = yy c p n j + (yy c p (n + 1) j - yy c p n j) -/ ring
    have Y (j r) : HasDerivAt (fun r=>yy c p n j+(r-x)*E j) (E j) r := by simpa using (((hasDerivAt_id r).sub_const x).mul_const (E j)).const_add (yy c p n j)
    refine le_trans (by simp [G,e']) (cal (V:=fun r=>qf (fun j=>yy c p n j+(r-x)*E j) (u r) (v r) (w r)) (D:=fun r=>qf E (u r) (v r) (w r)+qd (fun j=>yy c p n j+(r-x)*E j) (u r) (v r) (w r) (d r) (r^2*rf (14+c) r) (r^2*rf (20+c) r)) l.le (by unfold qf; fun_prop) (fun r _=>?_) (by fun_prop) fun r m=>?_)
    --> r : ℝ;  x✝ : r ∈ Ioo x y
    --> ⊢ HasDerivAt (fun r => qf (fun j => yy c p n j + (r - x) * E j) (u r) (v r) (w r)) (qf E (u r) (v r) (w r) + qd (fun j => yy c p n j + (r - x) * E j) (u r) (v r) (w r) (d r) (r ^ 2 * rf (14 + c) r) (r ^ 2 * rf (20 + c) r)) r
    · refine (((((((Y 0 r).fun_mul ((U r).fun_pow 2)).fun_add ((((Y 1 r).const_mul 2).fun_mul (U r)).fun_mul (V r))).fun_add ((((Y 2 r).const_mul 2).fun_mul (U r)).fun_mul (W r))).fun_add ((Y 3 r).fun_mul ((V r).fun_pow 2))).fun_add ((((Y 4 r).const_mul 2).fun_mul (V r)).fun_mul (W r))).fun_add ((Y 5 r).fun_mul ((W r).fun_pow 2))).congr_deriv ?_
      simp only [qf,qd]; push_cast; ring
    --> r : ℝ;  m : r ∈ Ioo x y
    --> ⊢ qf E (u r) (v r) (w r) + qd (fun j => yy c p n j + (r - x) * E j) (u r) (v r) (w r) (d r) (r ^ 2 * rf (14 + c) r) (r ^ 2 * rf (20 + c) r) ≤ r ^ 2 * th (c / 2) p r * d r ^ 2 + (r ^ 2 * rf (2 * (c / 2) + p) r - 2 * zc (c / 2) * r + 2 * ↑(c % 2) * th (c / 2) p r) * u r ^ 2
    · have k (j J) := (rcp F C P h o m.1.le m.2.le).2 j J (u r) (v r) (w r) (d r)
      --> k : ∀ j < 2, qd (yy c p (n + j)) (u r) (v r) (w r) (d r) (r ^ 2 * rf (14 + c) r) (r ^ 2 * rf (20 + c) r) ≤ r ^ 2 * th (c / 2) p r * d r ^ 2 + (r ^ 2 * rf (2 * (c / 2) + p) r - 2 * zc (c / 2) * r + 2 * ↑(c % 2) * th (c / 2) p r) * u r ^ 2 - qf (fun j => (yy c p (n + 1) j - yy c p n j) / (y - x)) (u r) (v r) (w r)
      rw [←e] at k
      --> k : ∀ j < 2, … ≤ … - qf E (u r) (v r) (w r)
      have a := mul_le_mul_of_nonneg_left (k 0 (by simp)) (sub_pos.2 m.2).le
      --> a : (y - r) * qd (yy c p (n + 0)) (u r) (v r) (w r) (d r) (r ^ 2 * rf (14 + c) r) (r ^ 2 * rf (20 + c) r) ≤ (y - r) * (r ^ 2 * th (c / 2) p r * d r ^ 2 + (r ^ 2 * rf (2 * (c / 2) + p) r - 2 * zc (c / 2) * r + 2 * ↑(c % 2) * th (c / 2) p r) * u r ^ 2 - qf E (u r) (v r) (w r))
      have b := mul_le_mul_of_nonneg_left (k 1 (by simp)) (sub_pos.2 m.1).le
      --> b : (r - x) * qd (yy c p (n + 1)) (u r) (v r) (w r) (d r) (r ^ 2 * rf (14 + c) r) (r ^ 2 * rf (20 + c) r) ≤ (r - x) * (r ^ 2 * th (c / 2) p r * d r ^ 2 + (r ^ 2 * rf (2 * (c / 2) + p) r - 2 * zc (c / 2) * r + 2 * ↑(c % 2) * th (c / 2) p r) * u r ^ 2 - qf E (u r) (v r) (w r))
      refine le_of_mul_le_mul_left ?_ z
      --> ⊢ (y - x) * (qf E (u r) (v r) (w r) + …) ≤ (y - x) * (r ^ 2 * th (c / 2) p r * d r ^ 2 + …)
      simp only [e',qd,add_zero] at a b ⊢; /-> a : (y - r) * (2 * ((yy c p n 0 * u r + yy c p n 1 * v r + yy c p n 2 * w r) * d r + (yy c p n 1 * u r + yy c p n 3 * v r + yy c p n 4 * w r) * u r * (r ^ 2 * rf (14 + c) r) + (yy c p n 2 * u r + yy c p n 4 * v r + yy c p n 5 * w r) * u r * (r ^ 2 * rf (20 + c) r))) ≤ …  ⊢ (long) -/ linear_combination a+b
  have S := Finset.sum_le_sum fun n (m:n∈Finset.range (cn c))=>K (h p P n (by simpa using m)) (o.trans_le (gda l _ _)) (gdl N l n)
  --> S : ∑ i ∈ rg (cn c), (G (i + 1) (gd (cn c) (i + 1) (rb (c / 2) p) (rb (c / 2) (p + 1))) - G i (gd (cn c) i (rb (c / 2) p) (rb (c / 2) (p + 1)))) ≤ ∑ i ∈ rg (cn c), pc (zc (c / 2)) (2 * ↑(c % 2)) (gd (cn c) i (rb (c / 2) p) (rb (c / 2) (p + 1))) (gd (cn c) (i + 1) (rb (c / 2) p) (rb (c / 2) (p + 1))) (th (c / 2) p) (rf (2 * (c / 2) + p)) u d
  unfold pc at S
  --> S : … ≤ ∑ i ∈ rg (cn c), ∫ (r : ℝ) in gd (cn c) i (rb (c / 2) p) (rb (c / 2) (p + 1))..gd (cn c) (i + 1) (rb (c / 2) p) (rb (c / 2) (p + 1)), r ^ 2 * th (c / 2) p r * d r ^ 2 + (r ^ 2 * rf (2 * (c / 2) + p) r - 2 * zc (c / 2) * r + 2 * ↑(c % 2) * th (c / 2) p r) * u r ^ 2
  rwa [Finset.sum_range_sub (fun n=>G n (gd (cn c) n _ _)),intervalIntegral.sum_integral_adjacent_intervals (a:=fun n=>gd (cn c) n _ _) (fun _ _=>by ii),gd0,gdn N] at S
lemma radc (F:Facts) {c} (C:c<6) : Rad (zc (c/2)) (2*(c%2:ℕ)) (rb (c/2) 0) (rb (c/2) 1) (rb (c/2) 2) (be (c/2)) (4*π*(2*lam)) (4*π*1) (th (c/2) 1) (rf (2*(c/2))) (rf (2*(c/2)+1)) (rf (14+c)) (rf (20+c)) := by
  intro u d U D
  --> u d : ℝ → ℝ;  U : ∀ (r : ℝ), HasDerivAt u (d r) r;  D : Continuous d  ⊢ (long)
  obtain ⟨a,b,e,-⟩ := F.2.1.2.1 (c/2) (by omega)
  --> a : 0 < rb (c / 2) 0;  b : rb (c / 2) 0 < rb (c / 2) 1;  e : rb (c / 2) 1 < rb (c / 2) 2  ⊢ (long)
  obtain ⟨-,-,h,i,j,k⟩ := F.2.2.1 c C
  --> h : rb (c / 2) 0 * max ((zc (c / 2) + 1e-2) ^ 2 - rl (2 * (c / 2)) 0 (rb (c / 2) 0)) 0 ≤ 2e-2
  --> i : yy c 0 0 0 ≤ -(zc (c / 2) + 1e-2) * rb (c / 2) 0 ^ 2
  --> j : 0 < p3 (-be (c / 2) * rb (c / 2) 1 ^ 2 + (yy c 0 (cn c) 0 - yy c 1 0 0)) (yy c 0 (cn c) 1 - yy c 1 0 1) (yy c 0 (cn c) 2 - yy c 1 0 2) (yy c 0 (cn c) 3 - yy c 1 0 3) (yy c 0 (cn c) 4 - yy c 1 0 4) (yy c 0 (cn c) 5 - yy c 1 0 5)
  --> ⊢ (long)
  have := cod U
  --> this : Continuous u  ⊢ (long)
  let I (e x) := ∫ r in rb (c/2) 0..x,r^2*rf e r*u r
  have V (e r) : HasDerivAt (I e) (r^2*rf e r*u r) r := (Continuous.integral_hasStrictDerivAt (f:=fun r=>r^2*rf e r*u r) (by fun_prop) _ _).hasDerivAt
  have A := ric F C (p:=0) (by simp) a b U D (V _) (V _)
  --> A : have G := fun n r => qf (yy c 0 n) (u r) (I (14 + c) r) (I (20 + c) r); G (cn c) (rb (c / 2) (0 + 1)) - G 0 (rb (c / 2) 0) ≤ pc (zc (c / 2)) (2 * ↑(c % 2)) (rb (c / 2) 0) (rb (c / 2) (0 + 1)) (th (c / 2) 0) (rf (2 * (c / 2) + 0)) u d
  --> ⊢ (long)
  have B := ric F C (p:=1) (by simp) (a.trans b) e U D (V _) (V _)
  --> B : have G := fun n r => qf (yy c 1 n) (u r) (I (14 + c) r) (I (20 + c) r); G (cn c) (rb (c / 2) (1 + 1)) - G 0 (rb (c / 2) 1) ≤ pc (zc (c / 2)) (2 * ↑(c % 2)) (rb (c / 2) 1) (rb (c / 2) (1 + 1)) (th (c / 2) 1) (rf (2 * (c / 2) + 1)) u d
  --> ⊢ (long)
  have E := first U D (Z:=zc (c/2)) (L:=2*(c%2:ℕ)) (zc (c/2)+0.01) (rf_c (2*(c/2))) a.le (by positivity) fun r m=>by
    --> r : ℝ;  m : r ∈ Ioo 0 (rb (c / 2) 0)
    --> ⊢ r * ((zc (c / 2) + 1e-2) ^ 2 - rf (2 * (c / 2)) r) ≤ 2 * (zc (c / 2) + 1e-2 - zc (c / 2))
    have := (rlb F (2*(c/2)) (by omega) le_rfl m.1.le m.2.le).1
    --> this : rl (2 * (c / 2)) 0 (rb (c / 2) 0) ≤ rf (2 * (c / 2)) r
    refine le_trans (le_trans ?_ h) (by linarith)
    --> ⊢ … ≤ rb (c / 2) 0 * max ((zc (c / 2) + 1e-2) ^ 2 - rl (2 * (c / 2)) 0 (rb (c / 2) 0)) 0
    exact (mul_le_mul_of_nonneg_left (le_max_of_le_left (by linarith)) m.1.le).trans (mul_le_mul_of_nonneg_right m.2.le (le_max_right _ _))
  --> E : -(zc (c / 2) + 1e-2) * rb (c / 2) 0 ^ 2 * u (rb (c / 2) 0) ^ 2 ≤ pc (zc (c / 2)) (2 * ↑(c % 2)) 0 (rb (c / 2) 0) (fun x => 1) (rf (2 * (c / 2))) u d
  --> ⊢ (long)
  have J := p3p j (u (rb (c/2) 1)) (I (14+c) (rb (c/2) 1)) (I (20+c) (rb (c/2) 1))
  have K := p3p k (u (rb (c/2) 2)) (I (14+c) (rb (c/2) 2)) (I (20+c) (rb (c/2) 2))
  simp only [qf,I,intervalIntegral.integral_same,Nat.reduceAdd,add_zero,show th (c/2) 0=fun _=>1 from rfl,Nat.reduceEqDiff,↓reduceIte] at A B J K
  linear_combination A+B+E+J+K+mul_le_mul_of_nonneg_right i (sq_nonneg (u (rb (c/2) 0)))
def orb (e i:ℕ) := tr (rb i 0) (rb i 2) (rf (e+2*i)) (ax (zp i))
lemma balls (F:Facts) {u:Space→ℝ} (h:ContDiff ℝ 1 u) (i) (I:i<3) : ∃v,HI (fun x=>ch 0 (rb i 1) ‖x-ax (zp i)‖*lg (zc i) (fun _=>1) (rf (2*i)) (ax (zp i)) u x+ch (rb i 1) (rb i 2) ‖x-ax (zp i)‖*lg (zc i) (th i 1) (rf (2*i+1)) (ax (zp i)) u x) v∧be i*rb i 1^2*∫ q,u (ax (zp i)+rb i 1•om q)^2∂nu≤ v+2*lam*(∫ x,orb 14 i x*u x)^2+1*(∫ x,orb 20 i x*u x)^2 := by
  obtain ⟨a,b,e,-⟩ := F.2.1.2.1 i I
  --> a : 0 < rb i 0;  b : rb i 0 < rb i 1;  e : rb i 1 < rb i 2
  have x : 2*i/2=i := by omega
  have y : (2*i+1)/2=i := by omega
  refine ball3 h _ a.le b.le e.le (th_c _ _) (rf_c _) (rf_c _) (rf_c _) (rf_c _) (fun r m=>?_) ?_ ?_
  --> r : ℝ;  m : r ∈ Ioo (rb i 1) (rb i 2)  ⊢ 0 ≤ th i 1 r
  · obtain ⟨N,h,-⟩ := F.2.2.1 (2*i) (by omega)
    --> N : 0 < cn (2 * i)
    --> h : ∀ p < 2, ∀ n < cn (2 * i), 0 < rcell (2 * i) p n (gd (cn (2 * i)) n (rb (2 * i / 2) p) (rb (2 * i / 2) (p + 1))) (gd (cn (2 * i)) (n + 1) (rb (2 * i / 2) p) (rb (2 * i / 2) (p + 1)))
    obtain ⟨n,l,p,q⟩ := grid N m.1.le m.2.le
    --> n : ℕ;  l : n < cn (2 * i);  p : gd (cn (2 * i)) n (rb i 1) (rb i 2) ≤ r
    --> q : r ≤ gd (cn (2 * i)) (n + 1) (rb i 1) (rb i 2)
    rw [x] at h
    --> h : ∀ p < 2, ∀ n < cn (2 * i), 0 < rcell (2 * i) p n (gd (cn (2 * i)) n (rb i p) (rb i (p + 1))) (gd (cn (2 * i)) (n + 1) (rb i p) (rb i (p + 1)))
    simpa using (rcp F (by omega) (by simp) (h 1 (by simp) n l) ((a.trans b).trans_le (gda e _ _)) p q).1.le
  --> ⊢ Rad (zc i) 0 (rb i 0) (rb i 1) (rb i 2) (be i) (4 * π * (2 * lam)) (4 * π * 1) (th i 1) (rf (2 * i)) (rf (2 * i + 1)) (rf (14 + 2 * i)) (rf (20 + 2 * i))
  · simpa using radc F (c:=2*i) (by omega)
  --> ⊢ Rad (zc i) 2 (rb i 0) (rb i 1) (rb i 2) (be i) 0 0 (th i 1) (rf (2 * i)) (rf (2 * i + 1)) (rf (14 + 2 * i)) (rf (20 + 2 * i))
  · intro u d U D
    --> h : ContDiff ℝ 1 u✝;  u d : ℝ → ℝ;  U : ∀ (r : ℝ), HasDerivAt u (d r) r;  D : Continuous d
    --> ⊢ be i * rb i 1 ^ 2 * u (rb i 1) ^ 2 ≤ pc (zc i) 2 0 (rb i 0) (fun x => 1) (rf (2 * i)) u d + pc (zc i) 2 (rb i 0) (rb i 1) (fun x => 1) (rf (2 * i)) u d + pc (zc i) 2 (rb i 1) (rb i 2) (th i 1) (rf (2 * i + 1)) u d + 0 * (∫ (r : ℝ) in rb i 0..rb i 2, r ^ 2 * rf (14 + 2 * i) r * u r) ^ 2 + 0 * (∫ (r : ℝ) in rb i 0..rb i 2, r ^ 2 * rf (20 + 2 * i) r * u r) ^ 2
    have := radc F (c:=2*i+1) (by omega) u d U D
    obtain ⟨p,q⟩ := F.2.2.2.2.2.2.2.1 i I
    --> p : rn (14 + (2 * i + 1)) = 0;  q : rn (20 + (2 * i + 1)) = 0
    simpa [y,rf,p,q] using this

end
end
section
open MeasureTheory Real Set Function Numerics
noncomputable section
set_option maxHeartbeats 1000000
structure TM (u v:ℝ) (m:ℕ→ℝ) (x:ℝ) : Prop where
  h : |x-(m 0+m 1*u+m 2*v)|≤ m 3
section
variable {u v x y:ℝ} {m n:ℕ→ℝ}
lemma TM.add (a:TM u v m x) (b:TM u v n y) : TM u v (fun j=>m j+n j) (x+y) := ⟨by
  --> ⊢ |x + y - (m 0 + n 0 + (m 1 + n 1) * u + (m 2 + n 2) * v)| ≤ m 3 + n 3
  have := abs_le.1 a.h; have := abs_le.1 b.h; rw [abs_le]; /-> this✝ : -m 3 ≤ x - (m 0 + m 1 * u + m 2 * v) ∧ x - (m 0 + m 1 * u + m 2 * v) ≤ m 3;  this : -n 3 ≤ y - (n 0 + n 1 * u + n 2 * v) ∧ y - (n 0 + n 1 * u + n 2 * v) ≤ n 3  ⊢ -(m 3 + n 3) ≤ … ∧ x + y - (m 0 + n 0 + (m 1 + n 1) * u + (m 2 + n 2) * v) ≤ m 3 + n 3 -/ constructor <;> linarith⟩
lemma TM.s (a:TM u v m x) (c) : TM u v (fun j=>sca j c (m j)) (c*x) := ⟨by
  --> ⊢ |c * x - (sca 0 c (m 0) + sca 1 c (m 1) * u + sca 2 c (m 2) * v)| ≤ sca 3 c (m 3)
  simp [sca]; refine le_trans (le_of_eq ?_) (mul_le_mul_of_nonneg_left a.h (abs_nonneg c)); rw [←abs_mul]; congr 1; /-> ⊢ c * x - (c * m 0 + c * m 1 * u + c * m 2 * v) = c * (x - (m 0 + m 1 * u + m 2 * v)) -/ ring⟩
lemma TM.sum {m:ℕ→ℕ→ℝ} {x:ℕ→ℝ} (a:∀i,TM u v (m i) (x i)) (n) : TM u v (fun j=>∑i∈Finset.range n,m i j) (∑i∈Finset.range n,x i) := by
  induction n with
  --> ⊢ TM u v (fun j => ∑ i ∈ rg 0, m i j) (∑ i ∈ rg 0, x i)
  | zero => exact ⟨by simp⟩
  --> i : TM u v (fun j => ∑ i ∈ rg n, m i j) (∑ i ∈ rg n, x i)
  --> ⊢ TM u v (fun j => ∑ i ∈ rg (n + 1), m i j) (∑ i ∈ rg (n + 1), x i)
  | succ n i => simp only [Finset.sum_range_succ]; /-> ⊢ TM u v (fun j => ∑ i ∈ rg n, m i j + m n j) (∑ i ∈ rg n, x i + x n) -/ exact i.add (a n)
lemma linb (w:|u|≤1∧|v|≤1) (a b:ℝ) : |a*u+b*v|≤|a|+|b| := (abs_add_le _ _).trans (by rw [abs_mul,abs_mul]; /-> ⊢ |a| * |u| + |b| * |v| ≤ |a| + |b| -/ exact add_le_add (mul_le_of_le_one_right (abs_nonneg _) w.1) (mul_le_of_le_one_right (abs_nonneg _) w.2))
lemma TM.r (a:TM u v m x) (w:|u|≤1∧|v|≤1) : |x-m 0|≤|m 1|+|m 2|+m 3 := by
  have := abs_le.1 a.h; have := abs_le.1 (linb w (m 1) (m 2)); rw [abs_le]; /-> this✝ : -m 3 ≤ x - (m 0 + m 1 * u + m 2 * v) ∧ x - (m 0 + m 1 * u + m 2 * v) ≤ m 3;  this : -(|m 1| + |m 2|) ≤ m 1 * u + m 2 * v ∧ m 1 * u + m 2 * v ≤ |m 1| + |m 2|  ⊢ -(|m 1| + |m 2| + m 3) ≤ x - m 0 ∧ x - m 0 ≤ |m 1| + |m 2| + m 3 -/ constructor <;> linarith
lemma TM.l (a:TM u v m x) (w:|u|≤1∧|v|≤1) : low (m 0) (m 1) (m 2) (m 3)≤ x := by
  have := abs_le.1 (a.r w); unfold low; /-> this : -(|m 1| + |m 2| + m 3) ≤ x - m 0 ∧ x - m 0 ≤ |m 1| + |m 2| + m 3  ⊢ m 0 - (|m 1| + |m 2| + m 3) ≤ x -/ linarith
lemma amul {a b:ℝ} (h:|x|≤ a) (k:|y|≤ b) : -(a*b)≤ x*y∧x*y≤ a*b := abs_le.1 (by rw [abs_mul]; exact mul_le_mul h k (abs_nonneg _) ((abs_nonneg _).trans h))
lemma TM.mul (a:TM u v m x) (b:TM u v n y) (w:|u|≤1∧|v|≤1) : TM u v (fun j=>mu j (m 0) (m 1) (m 2) (m 3) (n 0) (n 1) (n 2) (n 3)) (x*y) := ⟨by
  --> ⊢ |x * y - (mu 0 (m 0) (m 1) (m 2) (m 3) (n 0) (n 1) (n 2) (n 3) + mu 1 (m 0) (m 1) (m 2) (m 3) (n 0) (n 1) (n 2) (n 3) * u + mu 2 (m 0) (m 1) (m 2) (m 3) (n 0) (n 1) (n 2) (n 3) * v)| ≤ mu 3 (m 0) (m 1) (m 2) (m 3) (n 0) (n 1) (n 2) (n 3)
  have := amul (a.r w) (b.r w); have := amul (le_refl |m 0|) b.h; have := amul (le_refl |n 0|) a.h
  --> this✝¹ : -((|m 1| + |m 2| + m 3) * (|n 1| + |n 2| + n 3)) ≤ (x - m 0) * (y - n 0) ∧ (x - m 0) * (y - n 0) ≤ (|m 1| + |m 2| + m 3) * (|n 1| + |n 2| + n 3)
  --> this✝ : -(|m 0| * n 3) ≤ m 0 * (y - (n 0 + n 1 * u + n 2 * v)) ∧ m 0 * (y - (n 0 + n 1 * u + n 2 * v)) ≤ |m 0| * n 3
  --> this : -(|n 0| * m 3) ≤ n 0 * (x - (m 0 + m 1 * u + m 2 * v)) ∧ n 0 * (x - (m 0 + m 1 * u + m 2 * v)) ≤ |n 0| * m 3
  simp [mu]; rw [abs_le]; /-> ⊢ -(|m 0| * n 3 + |n 0| * m 3 + (|m 1| + |m 2| + m 3) * (|n 1| + |n 2| + n 3)) ≤ x * y - (m 0 * n 0 + (m 0 * n 1 + m 1 * n 0) * u + (m 0 * n 2 + m 2 * n 0) * v) ∧ x * y - (m 0 * n 0 + (m 0 * n 1 + m 1 * n 0) * u + (m 0 * n 2 + m 2 * n 0) * v) ≤ |m 0| * n 3 + |n 0| * m 3 + (|m 1| + |m 2| + m 3) * (|n 1| + |n 2| + n 3) -/ constructor <;> linarith⟩
lemma isq {t:ℝ} (h:-1/2≤ t) : |1/√(1+t)-1+t/2|≤ t^2 := by
  have a := sq_sqrt (show 0≤1+t by linarith); have b := sqrt_nonneg (1+t)
  --> a : √(1 + t) ^ 2 = 1 + t;  b : 0 ≤ √(1 + t)
  generalize √(1+t)=y at *
  --> y : ℝ;  a : y ^ 2 = 1 + t;  b : 0 ≤ y  ⊢ |1 / y - 1 + t / 2| ≤ t ^ 2
  have c : 0.7≤ y := by nlinarith
  have d : 0< y := by linarith
  obtain rfl : t=y^2-1 := by linarith
  --> ⊢ |1 / y - 1 + (y ^ 2 - 1) / 2| ≤ (y ^ 2 - 1) ^ 2
  rw [show 1/y-1+(y^2-1)/2=(y-1)^2*((y+2)/(2*y)) by field_simp; ring,abs_of_nonneg (by positivity),show (y^2-1)^2=(y-1)^2*(y+1)^2 by ring]
  --> ⊢ (y - 1) ^ 2 * ((y + 2) / (2 * y)) ≤ (y - 1) ^ 2 * (y + 1) ^ 2
  gcongr; rw [div_le_iff₀ (by positivity)]; /-> ⊢ y + 2 ≤ (y + 1) ^ 2 * (2 * y) -/ nlinarith [pow_pos d 3]
lemma TM.q (a:TM u v m x) (w:|u|≤1∧|v|≤1) (p:0< m 0-2*(|m 1|+|m 2|+m 3)) : TM u v (fun j=>sca j (1/√(m 0)) (Numerics.mk j 1 (-m 1/m 0/2) (-m 2/m 0/2) (m 3/m 0/2+((|m 1|+|m 2|+m 3)/m 0)^2))) (1/√x) := by
  have r := a.r w
  --> r : |x - m 0| ≤ |m 1| + |m 2| + m 3
  generalize |m 1|+|m 2|+m 3=R at *
  --> R : ℝ;  p : 0 < m 0 - 2 * R;  r : |x - m 0| ≤ R
  --> ⊢ TM u v (fun j => sca j (1 / √(m 0)) (Numerics.mk j 1 (-m 1 / m 0 / 2) (-m 2 / m 0 / 2) (m 3 / m 0 / 2 + (R / m 0) ^ 2))) (1 / √x)
  have o : 0< m 0 := by linarith [abs_nonneg (x-m 0)]
  have D {x y} (h:|x|≤ y) : |x/m 0|≤ y/m 0 := by rw [abs_div,abs_of_pos o]; /-> ⊢ |x| / m 0 ≤ y / m 0 -/ gcongr
  rw [show 1/√x=1/√(m 0)*(1/√(1+(x-m 0)/m 0)) by rw [one_div_mul_one_div,←sqrt_mul o.le]; congr 2; field_simp; /-> ⊢ x = m 0 + (x - m 0) -/ ring]
  --> ⊢ TM u v … (1 / √(m 0) * (1 / √(1 + (x - m 0) / m 0)))
  refine TM.s ⟨?_⟩ _
  --> ⊢ |1 / √(1 + (x - m 0) / m 0) - (Numerics.mk 0 1 (-m 1 / m 0 / 2) (-m 2 / m 0 / 2) (m 3 / m 0 / 2 + (R / m 0) ^ 2) + Numerics.mk 1 1 (-m 1 / m 0 / 2) (-m 2 / m 0 / 2) (m 3 / m 0 / 2 + (R / m 0) ^ 2) * u + Numerics.mk 2 1 (-m 1 / m 0 / 2) (-m 2 / m 0 / 2) (m 3 / m 0 / 2 + (R / m 0) ^ 2) * v)| ≤ Numerics.mk 3 1 (-m 1 / m 0 / 2) (-m 2 / m 0 / 2) (m 3 / m 0 / 2 + (R / m 0) ^ 2)
  have b := abs_le.1 ((isq (t:=(x-m 0)/m 0) (by rw [le_div_iff₀ o]; linarith [abs_le.1 r])).trans (sq_le_sq.2 ((D r).trans (le_abs_self _))))
  --> b : -(R / m 0) ^ 2 ≤ 1 / √(1 + (x - m 0) / m 0) - 1 + (x - m 0) / m 0 / 2 ∧ 1 / √(1 + (x - m 0) / m 0) - 1 + (x - m 0) / m 0 / 2 ≤ (R / m 0) ^ 2
  have c := abs_le.1 (D a.h)
  --> c : -(m 3 / m 0) ≤ (x - (m 0 + m 1 * u + m 2 * v)) / m 0 ∧ (x - (m 0 + m 1 * u + m 2 * v)) / m 0 ≤ m 3 / m 0
  simp only [Numerics.mk,Nat.reduceEqDiff,↓reduceIte]; /-> ⊢ |1 / √(1 + (x - m 0) / m 0) - (1 + -m 1 / m 0 / 2 * u + -m 2 / m 0 / 2 * v)| ≤ m 3 / m 0 / 2 + (R / m 0) ^ 2 -/ exact abs_le.2 ⟨by linear_combination b.1+c.2/2,by linear_combination b.2+c.1/2⟩
lemma tq (w:|u|≤1∧|v|≤1) (z s h k p) : TM u v (fun j=>qt j (z-p) s h k) ((z+h*u-p)^2+(s+k*v)) := ⟨by
  --> ⊢ |(z + h * u - p) ^ 2 + (s + k * v) - (qt 0 (z - p) s h k + qt 1 (z - p) s h k * u + qt 2 (z - p) s h k * v)| ≤ qt 3 (z - p) s h k
  have := (amul w.1 w.1).2
  --> this : u * u ≤ 1 * 1
  simp [qt]; rw [abs_le]; /-> ⊢ -h ^ 2 ≤ (z + h * u - p) ^ 2 + (s + k * v) - ((z - p) ^ 2 + s + 2 * (z - p) * h * u + k * v) ∧ (z + h * u - p) ^ 2 + (s + k * v) - ((z - p) ^ 2 + s + 2 * (z - p) * h * u + k * v) ≤ h ^ 2 -/ constructor <;> nlinarith [sq_nonneg h,sq_nonneg (h*u)]⟩
lemma tg (w:|u|≤1∧|v|≤1) {z s h k a} (p:0≤ a) (q:TM u v (fun j=>qt j z s h k) x) : TM u v (fun j=>Numerics.gt j (Numerics.ge a z s) (gw a z h k) a z s h k) (exp (-a*x)) := ⟨by
  --> ⊢ |rexp (-a * x) - (gt 0 (ge a z s) (gw a z h k) a z s h k + gt 1 (ge a z s) (gw a z h k) a z s h k * u + gt 2 (ge a z s) (gw a z h k) a z s h k * v)| ≤ gt 3 (ge a z s) (gw a z h k) a z s h k
  by_cases d:gw a z h k≤1 <;> simp only [Numerics.gt,d,Nat.reduceEqDiff,↓reduceIte]
  --> d : gw a z h k ≤ 1
  --> ⊢ |rexp (-a * x) - (ge a z s + -a * ge a z s * (2 * z * h) * u + -a * ge a z s * k * v)| ≤ ge a z s * (a * h ^ 2 + gw a z h k ^ 2 / 2 + gw a z h k ^ 3 * 2 / 9)
  · have A : |-a|≤ a := by simp [abs_of_nonneg p]
    have r : |-a*(x-(z^2+s))|≤ gw a z h k := abs_le.2 (amul A (q.r w))
    have B {t d:ℝ} (r:|t|≤ d) (l:d≤1) : |exp t-1-t|≤ d^2/2+d^3*2/9 := by
      have b := abs_le.1 (Real.exp_bound (r.trans l) (n:=3) (by simp))
      --> b : -(|t| ^ 3 * (↑(Nat.succ 3) / (↑(Nat.factorial 3) * ↑3))) ≤ rexp t - ∑ m ∈ rg 3, t ^ m / ↑m.factorial ∧ rexp t - ∑ m ∈ rg 3, t ^ m / ↑m.factorial ≤ |t| ^ 3 * (↑(Nat.succ 3) / (↑(Nat.factorial 3) * ↑3))
      norm_num [Finset.sum_range_succ,Nat.factorial] at b
      --> b : 1 + t + t ^ 2 / 2 ≤ rexp t + |t| ^ 3 * (2 / 9) ∧ rexp t ≤ |t| ^ 3 * (2 / 9) + (1 + t + t ^ 2 / 2)
      have c := pow_le_pow_left₀ (abs_nonneg t) r
      --> c : ∀ (n : ℕ), |t| ^ n ≤ d ^ n
      rw [abs_le]; /-> ⊢ -(d ^ 2 / 2 + d ^ 3 * 2 / 9) ≤ rexp t - 1 - t ∧ rexp t - 1 - t ≤ d ^ 2 / 2 + d ^ 3 * 2 / 9 -/ constructor <;> linarith [c 2,c 3,sq_abs t,sq_nonneg t]
    have E : |Numerics.ge a z s|≤ Numerics.ge a z s := (abs_exp _).le
    have b := amul E (B r d); have c := amul E (abs_le.2 (amul A q.h))
    --> b : -(ge a z s * (gw a z h k ^ 2 / 2 + gw a z h k ^ 3 * 2 / 9)) ≤ ge a z s * (rexp (-a * (x - (z ^ 2 + s))) - 1 - -a * (x - (z ^ 2 + s))) ∧ ge a z s * (rexp (-a * (x - (z ^ 2 + s))) - 1 - -a * (x - (z ^ 2 + s))) ≤ ge a z s * (gw a z h k ^ 2 / 2 + gw a z h k ^ 3 * 2 / 9)
    --> c : -(ge a z s * (a * qt 3 z s h k)) ≤ ge a z s * (-a * (x - (qt 0 z s h k + qt 1 z s h k * u + qt 2 z s h k * v))) ∧ ge a z s * (-a * (x - (qt 0 z s h k + qt 1 z s h k * u + qt 2 z s h k * v))) ≤ ge a z s * (a * qt 3 z s h k)
    simp only [qt,Nat.reduceEqDiff,↓reduceIte] at c
    --> c : -(ge a z s * (a * h ^ 2)) ≤ ge a z s * (-a * (x - (z ^ 2 + s + 2 * z * h * u + k * v))) ∧ ge a z s * (-a * (x - (z ^ 2 + s + 2 * z * h * u + k * v))) ≤ ge a z s * (a * h ^ 2)
    rw [show exp (-a*x)=Numerics.ge a z s*exp (-a*(x-(z^2+s))) by rw [Numerics.ge,←exp_add]; congr 1; ring,abs_le]; /-> ⊢ -(ge a z s * …) ≤ ge a z s * rexp (-a * (x - (z ^ 2 + s))) - (ge a z s + -a * ge a z s * (2 * z * h) * u + -a * ge a z s * k * v) ∧ ge a z s * rexp (-a * (x - (z ^ 2 + s))) - (ge a z s + -a * ge a z s * (2 * z * h) * u + -a * ge a z s * k * v) ≤ ge a z s * (a * h ^ 2 + gw a z h k ^ 2 / 2 + gw a z h k ^ 3 * 2 / 9) -/ constructor <;> linarith
  --> d : ¬gw a z h k ≤ 1
  --> ⊢ |rexp (-a * x) - (0 + 0 * u + 0 * v)| ≤ rexp (-a * low (qt 0 z s h k) (qt 1 z s h k) (qt 2 z s h k) (qt 3 z s h k))
  · simpa using mul_le_mul_of_nonneg_left (q.l w) p⟩
end
section
variable (Z S:ℝ)
def qq (p:ℝ) := (Z-p)^2+S
def eg (a p:ℝ) := exp (-a*qq Z S p)
def fA := ∑n∈Finset.range fn,fc n*eg Z S (fa n) (fp n)
def fB := ∑n∈Finset.range fn,(fc n*(Z-fp n)+fd n)*eg Z S (fa n) (fp n)
def fV := ∑n∈Finset.range fn,(-2*fa n*fc n*qq Z S (fp n)+(3*fc n-2*fa n*fd n*(Z-fp n)))*eg Z S (fa n) (fp n)
def fW := ∑n∈Finset.range nq,(∑l∈Finset.range (sn n),ww n l*eg Z S (wa n l) (wp n l)+ -kc n*eg Z S (2*ka n) (kp n))
def fP (i:ℕ) := 2*kap+fW Z S+∑n∈Finset.range 3,if n=i then 0 else -2*zc n*(1/√(qq Z S (zp n)))
def fX := fA Z S*S*fA Z S+fB Z S*fB Z S
def fN (i:ℕ) := fA Z S*S+fB Z S*(Z-zp i)
def fU (e i:ℕ) := ∑n∈Finset.range (rn e),rc e n*eg Z S (ra e n) (zp i)
def Good := (∀i<3,qq Z S (zp i)≤ rb i 2^2→(qq Z S (zp i)≤ rb i 1^2→0< fP Z S i+ -1*fU Z S (2*i) i)∧(rb i 1^2≤ qq Z S (zp i)→0< fU Z S (7+(2*i+1)) i∧0< fU Z S (7+(2*i+1)) i*(fP Z S i+ -1*fU Z S (2*i+1) i+ -1*fV Z S)+ -1*fX Z S∧(qq Z S (zp i)≤ rb i 1^2→0< be i*rb i 1+ -1*fN Z S i)))∧((∀i<3,rb i 2^2≤ qq Z S (zp i))→ qq Z S (zp 1)≤3600→0< fP Z S 3+ -1*fV Z S+ -1*fX Z S∧(3600≤ qq Z S (zp 1)→0< fN Z S 1))
end
lemma TM.sum' {u v n} {m:ℕ→ℕ→ℝ} {x:ℕ→ℝ} (a:∀i< n,TM u v (m i) (x i)) : TM u v (fun j=>∑i∈Finset.range n,m i j) (∑i∈Finset.range n,x i) := by
  induction n with
  --> a : ∀ i < 0, TM u v (m i) (x i)  ⊢ TM u v (fun j => ∑ i ∈ rg 0, m i j) (∑ i ∈ rg 0, x i)
  | zero => exact ⟨by simp⟩
  --> i : (∀ i < n, TM u v (m i) (x i)) → TM u v (fun j => ∑ i ∈ rg n, m i j) (∑ i ∈ rg n, x i)
  --> a : ∀ i < n + 1, TM u v (m i) (x i)
  --> ⊢ TM u v (fun j => ∑ i ∈ rg (n + 1), m i j) (∑ i ∈ rg (n + 1), x i)
  | succ n i => simp only [Finset.sum_range_succ]; exact (i fun j _=>a j (by omega)).add (a n (by simp))
lemma cellg (F:Facts) {z s h k u v} (w:|u|≤1∧|v|≤1) (c:0< cell z s h k) : Good (z+h*u) (s+k*v) := by
  unfold cell at c; extract_lets -merge Q R C G0 E1 E2 G H A B V W AS X N U P O I J T at c
  --> Q : ℕ → ℕ → ℝ;  R : ℕ → ℝ;  C : ℕ → ℕ → ℝ;  G0 : ℕ → ℝ → ℝ → ℝ;  E1 E2 : ℕ → ℝ;  G H : ℕ → ℕ → ℝ
  --> A B V W AS X : ℕ → ℝ;  N : ℕ → ℕ → ℝ;  U : ℕ → ℕ → ℕ → ℝ;  P : ℕ → ℕ → ℝ;  O : ℕ → ℝ
  --> I : ℕ → ℕ → ℕ → ℝ;  J : ℝ → ℝ → ℝ → ℝ → ℝ → ℝ → ℝ → ℝ → ℝ;  T : ℕ → ℝ
  let Z := z+h*u; let S := s+k*v
  have q (i) : TM u v (Q i) (qq Z S (zp i)) := tq w z s h k _
  have g {a} (l:0≤ a) (p) : TM u v (G0 · a p) (eg Z S a p) := tg w l (tq w z s h k p)
  have L (a b c) {x} (e:x=a+b*u+c*v) : TM u v (Numerics.mk · a b c 0) x := ⟨by simp [Numerics.mk,e]⟩
  have g' (n) (l:n< fn) := g (F.2.2.2.2.2.2.2.2.2.1 n l) (fp n)
  --> g' : ∀ n < fn, TM u v (fun x => G0 x (fa n) (fp n)) (eg Z S (fa n) (fp n))
  have a : TM u v A (fA Z S) := .sum' fun n l=>(g' n l).s _
  have b : TM u v B (fB Z S) := .sum' fun n l=>(L (fc n*(z-fp n)+fd n) (fc n*h) 0 (by ring)).mul (g' n l) w
  have hh (n) : TM u v (H n) (-2*fa n*fc n*qq Z S (fp n)+(3*fc n-2*fa n*fd n*(Z-fp n))) := ((tq w z s h k _).s _).add ⟨by simp [Z]; /-> n : ℕ  ⊢ 3 * fc n - 2 * fa n * fd n * (z + h * u - fp n) - (3 * fc n - 2 * fa n * fd n * (z - fp n) + -(2 * fa n * fd n * h * u)) = 0 -/ ring⟩
  have vv : TM u v V (fV Z S) := .sum' fun n l=>(hh n).mul (g' n l) w
  have K := F.2.2.2.2.2.1.1
  --> K : ∀ k < nq, 0 ≤ kc k ∧ 0 ≤ ka k ∧ 0 < ks k ∧ kg k < rn 26 ∧ |kp k| ≤ 8 ∧ ∀ l < sn k, 0 < se k l ∧ 0 < wa k l ∧ |wp k l| ≤ 8
  have ww : TM u v W (2*kap+fW Z S) := (L _ 0 0 (by ring)).add (.sum' fun n l=>(TM.sum' fun j m=>(g ((K n l).2.2.2.2.2 j m).2.1.le _).s _).add ((g (by linarith [(K n l).2.1]) _).s _))
  have as : TM u v AS (fA Z S*S) := a.mul (L s 0 k (by ring)) w
  have x : TM u v X (fX Z S) := (as.mul a w).add (b.mul b w)
  have n (i) : TM u v (N i) (fN Z S i) := as.add (b.mul (L (z-zp i) h 0 (by ring)) w)
  have uu (e i) (l:e<27) : TM u v (U e i) (fU Z S e i) := .sum' fun n m=>(g (F.2.1.1 e l n m) _).s _
  have p {i} (o:0< O i) : TM u v (P i) (fP Z S i) := ww.add (.sum' fun n l=>by
    --> i : ℕ;  o : 0 < O i;  n : ℕ;  l : n < 3
    --> ⊢ TM u v (fun j => if n = i then 0 else sca j (-2 * zc n) (C n j)) (if n = i then 0 else -2 * zc n * (1 / √(qq Z S (zp n))))
    by_cases e:n=i <;> simp only [e,↓reduceIte]
    --> e : n = i  ⊢ TM u v (fun j => 0) 0
    · exact ⟨by simp⟩
    --> e : ¬n = i  ⊢ TM u v (fun j => sca j (-2 * zc n) (C n j)) (-2 * zc n * (1 / √(qq Z S (zp n))))
    refine ((q n).q w ?_).s _
    --> ⊢ 0 < Q n 0 - 2 * (|Q n 1| + |Q n 2| + Q n 3)
    simp only [O,lt_min_iff] at o
    --> o : (0 < if 0 = i then 1 else Q 0 0 - 2 * R 0) ∧ (0 < if 1 = i then 1 else Q 1 0 - 2 * R 1) ∧ 0 < if 2 = i then 1 else Q 2 0 - 2 * R 2
    interval_cases n <;> rw [if_neg e] at o; /-> o : 0 < Q 0 0 - 2 * R 0 ∧ (0 < if 1 = i then 1 else Q 1 0 - 2 * R 1) ∧ 0 < if 2 = i then 1 else Q 2 0 - 2 * R 2;  l : 0 < 3;  e : ¬0 = i  ⊢ 0 < Q 0 0 - 2 * (|Q 0 1| + |Q 0 2| + Q 0 3) -/ exacts [o.1,o.2.1,o.2.2])
  have r (i) : |qq Z S (zp i)-Q i 0|≤ R i := (q i).r w
  have lo {i y} (h:qq Z S (zp i)≤ y) : ¬y< Q i 0-R i := by linarith [abs_le.1 (r i)]
  have up {i y} (h:y≤ qq Z S (zp i)) : ¬Q i 0+R i< y := by linarith [abs_le.1 (r i)]
  simp only [lt_min_iff] at c
  change Good Z S
  refine ⟨fun i l e=>?_,fun e f=>?_⟩
  --> i : ℕ;  l : i < 3;  e : qq Z S (zp i) ≤ rb i 2 ^ 2
  --> ⊢ (qq Z S (zp i) ≤ rb i 1 ^ 2 → 0 < fP Z S i + -1 * fU Z S (2 * i) i) ∧ (rb i 1 ^ 2 ≤ qq Z S (zp i) → 0 < fU Z S (7 + (2 * i + 1)) i ∧ 0 < fU Z S (7 + (2 * i + 1)) i * (fP Z S i + -1 * fU Z S (2 * i + 1) i + -1 * fV Z S) + -1 * fX Z S ∧ (qq Z S (zp i) ≤ rb i 1 ^ 2 → 0 < be i * rb i 1 + -1 * fN Z S i))
  · have t : 0< T i := by interval_cases i; /-> l : 0 < 3;  e : qq Z S (zp 0) ≤ rb 0 2 ^ 2  ⊢ 0 < T 0 -/ exacts [c.1.1,c.1.2.1,c.1.2.2]
    simp only [T,if_neg (lo e),lt_min_iff] at t
    obtain ⟨⟨o,t⟩,y⟩ := t
    --> o : 0 < O i
    --> t : 0 < if rb i 1 ^ 2 < Q i 0 - R i then 1 else low (I (2 * i) i 0) (I (2 * i) i 1) (I (2 * i) i 2) (I (2 * i) i 3)
    have j (e l) := (p o).add ((uu e i l).s (-1))
    --> j : ∀ e < 27, TM u v (fun j => P i j + sca j (-1) (U e i j)) (fP Z S i + -1 * fU Z S e i)
    refine ⟨fun e=>?_,fun e=>?_⟩
    --> e : qq Z S (zp i) ≤ rb i 1 ^ 2  ⊢ 0 < fP Z S i + -1 * fU Z S (2 * i) i
    · rw [if_neg (lo e)] at t; /-> t : 0 < low (I (2 * i) i 0) (I (2 * i) i 1) (I (2 * i) i 2) (I (2 * i) i 3) -/ exact t.trans_le ((j (2*i) (by omega)).l w)
    --> e : rb i 1 ^ 2 ≤ qq Z S (zp i)
    --> ⊢ 0 < fU Z S (7 + (2 * i + 1)) i ∧ 0 < fU Z S (7 + (2 * i + 1)) i * (fP Z S i + -1 * fU Z S (2 * i + 1) i + -1 * fV Z S) + -1 * fX Z S ∧ (qq Z S (zp i) ≤ rb i 1 ^ 2 → 0 < be i * rb i 1 + -1 * fN Z S i)
    simp only [if_neg (up e),J,lt_min_iff] at y
    have t := uu (7+(2*i+1)) i (by omega)
    --> t : TM u v (U (7 + (2 * i + 1)) i) (fU Z S (7 + (2 * i + 1)) i)
    refine ⟨y.1.1.trans_le (t.l w),y.1.2.trans_le (((t.mul ((j (2*i+1) (by omega)).add (vv.s (-1))) w).add (x.s (-1))).l w),fun e=>?_⟩
    --> e : qq Z S (zp i) ≤ rb i 1 ^ 2  ⊢ 0 < be i * rb i 1 + -1 * fN Z S i
    rw [if_neg (lo e)] at y; exact y.2.trans_le (add_le_add le_rfl (((n i).s (-1)).l w))
  --> e : ∀ i < 3, rb i 2 ^ 2 ≤ qq Z S (zp i);  f : qq Z S (zp 1) ≤ 3600
  --> ⊢ 0 < fP Z S 3 + -1 * fV Z S + -1 * fX Z S ∧ (3600 ≤ qq Z S (zp 1) → 0 < fN Z S 1)
  · have y := c.2
    --> y : 0 < if Q 0 0 + R 0 < rb 0 2 ^ 2 ∨ Q 1 0 + R 1 < rb 1 2 ^ 2 ∨ Q 2 0 + R 2 < rb 2 2 ^ 2 ∨ 3600 < Q 1 0 - R 1 then 1 else min (min (O 3) (low (P 3 0 + sca 0 (-1) (V 0) + sca 0 (-1) (X 0)) (P 3 1 + sca 1 (-1) (V 1) + sca 1 (-1) (X 1)) (P 3 2 + sca 2 (-1) (V 2) + sca 2 (-1) (X 2)) (P 3 3 + sca 3 (-1) (V 3) + sca 3 (-1) (X 3)))) (if Q 1 0 + R 1 < 3600 then 1 else low (N 1 0) (N 1 1) (N 1 2) (N 1 3))
    simp only [up (e 0 (by simp)),up (e 1 (by simp)),up (e 2 (by simp)),lo f,or_self,if_false,lt_min_iff] at y
    --> y : (0 < O 3 ∧ 0 < low … … … …) ∧ 0 < if Q 1 0 + R 1 < 3600 then 1 else low (N 1 0) (N 1 1) (N 1 2) (N 1 3)
    refine ⟨y.1.2.trans_le ((((p y.1.1).add (vv.s (-1))).add (x.s (-1))).l w),fun e=>?_⟩
    --> e : 3600 ≤ qq Z S (zp 1)  ⊢ 0 < fN Z S 1
    rw [if_neg (up e)] at y; /-> y : … ∧ 0 < low (N 1 0) (N 1 1) (N 1 2) (N 1 3) -/ exact y.2.trans_le ((n 1).l w)
lemma quadg (F:Facts) (Z Y:ℝ) (n) : ∀z r h,quad n z r h=0→0≤ r→ z≤ Z→ Z≤ z+h→ r≤ Y→ Y≤ r+h→ Good Z (Y^2) := by
  induction n with
  --> ⊢ ∀ (z r h : ℝ), quad 0 z r h = 0 → 0 ≤ r → z ≤ Z → Z ≤ z + h → r ≤ Y → Y ≤ r + h → Good Z (Y ^ 2)
  | zero => intro z r h q; rw [quad] at q; /-> z r h : ℝ;  q : (if 0 = 0 then 1 else if 0 < cell (z + h / 2) ((r ^ 2 + (r + h) ^ 2) / 2) (h / 2) (((r + h) ^ 2 - r ^ 2) / 2) then 0 else if quad (0 - 1) z r (h / 2) = 0 ∧ quad (0 - 1) (z + h / 2) r (h / 2) = 0 ∧ quad (0 - 1) z (r + h / 2) (h / 2) = 0 ∧ quad (0 - 1) (z + h / 2) (r + h / 2) (h / 2) = 0 then 0 else 1) = 0 -/ simp at q
  | succ n I =>
    --> I : ∀ (z r h : ℝ), quad n z r h = 0 → 0 ≤ r → z ≤ Z → Z ≤ z + h → r ≤ Y → Y ≤ r + h → Good Z (Y ^ 2)
    --> ⊢ ∀ (z r h : ℝ), quad (n + 1) z r h = 0 → 0 ≤ r → z ≤ Z → Z ≤ z + h → r ≤ Y → Y ≤ r + h → Good Z (Y ^ 2)
    intro z r h q o a b c d
    --> z r h : ℝ;  q : quad (n + 1) z r h = 0;  o : 0 ≤ r;  a : z ≤ Z;  b : Z ≤ z + h;  c : r ≤ Y
    --> d : Y ≤ r + h
    rw [quad,if_neg (by simp),Nat.add_sub_cancel] at q
    --> q : (if 0 < cell (z + h / 2) ((r ^ 2 + (r + h) ^ 2) / 2) (h / 2) (((r + h) ^ 2 - r ^ 2) / 2) then 0 else if quad n z r (h / 2) = 0 ∧ quad n (z + h / 2) r (h / 2) = 0 ∧ quad n z (r + h / 2) (h / 2) = 0 ∧ quad n (z + h / 2) (r + h / 2) (h / 2) = 0 then 0 else 1) = 0
    split_ifs at q with k l
    --> k : 0 < cell (z + h / 2) ((r ^ 2 + (r + h) ^ 2) / 2) (h / 2) (((r + h) ^ 2 - r ^ 2) / 2);  q : 0 = 0
    · have L {x:ℝ} (c h:ℝ) (a:c-h≤ x) (b:x≤ c+h) : ∃u,|u|≤1∧x=c+h*u := by
        rcases (show 0≤ h by linarith).eq_or_lt with e|e
        --> e : 0 = h
        · exact ⟨0,by simp,by linarith⟩
        --> e : 0 < h
        exact ⟨(x-c)/h,by rw [abs_div,abs_of_pos e,div_le_one e,abs_le]; constructor <;> linarith,by field_simp; /-> ⊢ x = c + (x - c) -/ ring⟩
      obtain ⟨u,U,e⟩ := @L Z (z+h/2) (h/2) (by linarith) (by linarith)
      --> u : ℝ;  U : |u| ≤ 1;  e : Z = z + h / 2 + h / 2 * u
      obtain ⟨v,V,f⟩ := @L (Y^2) ((r^2+(r+h)^2)/2) (((r+h)^2-r^2)/2) (by nlinarith) (by nlinarith)
      --> v : ℝ;  V : |v| ≤ 1;  f : Y ^ 2 = (r ^ 2 + (r + h) ^ 2) / 2 + ((r + h) ^ 2 - r ^ 2) / 2 * v
      rw [e,f]; /-> ⊢ Good (z + h / 2 + h / 2 * u) ((r ^ 2 + (r + h) ^ 2) / 2 + ((r + h) ^ 2 - r ^ 2) / 2 * v) -/ exact cellg F ⟨U,V⟩ k
    --> k : ¬0 < cell (z + h / 2) ((r ^ 2 + (r + h) ^ 2) / 2) (h / 2) (((r + h) ^ 2 - r ^ 2) / 2)
    --> l : quad n z r (h / 2) = 0 ∧ quad n (z + h / 2) r (h / 2) = 0 ∧ quad n z (r + h / 2) (h / 2) = 0 ∧ quad n (z + h / 2) (r + h / 2) (h / 2) = 0
    --> q : 0 = 0
    rcases le_total Y (r+h/2) with y|y <;> rcases le_total Z (z+h/2) with x|x
    --> y : Y ≤ r + h / 2;  x : Z ≤ z + h / 2
    · apply I _ _ _ l.1 <;> linarith
    --> y : Y ≤ r + h / 2;  x : z + h / 2 ≤ Z
    · apply I _ _ _ l.2.1 <;> linarith
    --> y : r + h / 2 ≤ Y;  x : Z ≤ z + h / 2
    · apply I _ _ _ l.2.2.1 <;> linarith
    --> y : r + h / 2 ≤ Y;  x : z + h / 2 ≤ Z
    · apply I _ _ _ l.2.2.2 <;> linarith
def ss (x:Space) : ℝ := x 0^2+x 1^2
lemma qqx (x:Space) (p) : qq (x 2) (ss x) p=‖x-ax p‖^2 := (axn x p).symm
lemma good (F:Facts) (x:Space) (l:‖x-ax (zp 1)‖≤60) : Good (x 2) (ss x) := by
  have a := pow_le_pow_left₀ (norm_nonneg _) l 2
  --> a : ‖x - ax (zp 1)‖ ^ 2 ≤ 60 ^ 2
  rw [←qqx] at a; simp [qq,zp] at a
  --> a : x.ofLp 2 ^ 2 + ss x ≤ 60 ^ 2
  have p : 0≤ ss x := by unfold ss; /-> ⊢ 0 ≤ x.ofLp 0 ^ 2 + x.ofLp 1 ^ 2 -/ positivity
  have e := sq_sqrt p
  --> e : √(ss x) ^ 2 = ss x
  obtain ⟨i,I,b,c⟩ := @grid 240 (by simp) (-60) 60 (x 2) (by nlinarith) (by nlinarith)
  --> i : ℕ;  I : i < 240;  b : gd 240 i (-60) 60 ≤ x.ofLp 2;  c : x.ofLp 2 ≤ gd 240 (i + 1) (-60) 60
  obtain ⟨j,J,d,f⟩ := @grid 120 (by simp) 0 60 √(ss x) (by positivity) (by nlinarith)
  --> j : ℕ;  J : j < 120;  d : gd 120 j 0 60 ≤ √(ss x);  f : √(ss x) ≤ gd 120 (j + 1) 0 60
  simp only [gd] at b c d f; push_cast at b c d f
  --> b : -60 + (60 - -60) * ↑i / 240 ≤ x.ofLp 2;  d : 0 + (60 - 0) * ↑j / 120 ≤ √(ss x)
  --> c : x.ofLp 2 ≤ -60 + (60 - -60) * (↑i + 1) / 240;  f : √(ss x) ≤ 0 + (60 - 0) * (↑j + 1) / 120
  rw [←e]; /-> ⊢ Good (x.ofLp 2) (√(ss x) ^ 2) -/ apply quadg F _ _ _ _ _ _ (F.2.2.2.2.2.2.1 i I j J) (by positivity) <;> linarith

end
end
section
open MeasureTheory Real Set Function Numerics
noncomputable section
set_option maxHeartbeats 1000000
lemma egx (x:Space) (a p) : eg (x 2) (ss x) a p=ga a (ax p) x := by rw [eg,qqx,ga]
lemma fUx (x:Space) (e i) : fU (x 2) (ss x) e i=rf e ‖x-ax (zp i)‖ := by simp only [fU,egx,ga,rf]
def XX (k:Fin 3) (x:Space) := ∑n∈rg fn,(fc n*x k+(if k=2 then fd n-fc n*fp n else 0))*ga (fa n) (ax (fp n)) x
lemma XXe (k x) : XX k x=if k=2 then fB (x 2) (ss x) else fA (x 2) (ss x)*x k := by
  unfold XX fA fB; /-> ⊢ ∑ n ∈ rg fn, (fc n * x.ofLp k + if k = 2 then fd n - fc n * fp n else 0) * ga (fa n) (ax (fp n)) x = if k = 2 then ∑ n ∈ rg fn, (fc n * (x.ofLp 2 - fp n) + fd n) * eg (x.ofLp 2) (ss x) (fa n) (fp n) else (∑ n ∈ rg fn, fc n * eg (x.ofLp 2) (ss x) (fa n) (fp n)) * x.ofLp k -/ split_ifs <;> subst_vars <;> simp only [egx,Finset.sum_mul] <;> (sc; ring)
lemma XXc (k) : ContDiff ℝ 1 (XX k) := by unfold XX; /-> ⊢ ContDiff ℝ 1 fun x => ∑ n ∈ rg fn, (fc n * x.ofLp k + if k = 2 then fd n - fc n * fp n else 0) * ga (fa n) (ax (fp n)) x -/ fun_prop
lemma pdm {f g:Space→ℝ} (a:ContDiff ℝ 1 f) (b:ContDiff ℝ 1 g) (k x) : pd (fun x=>f x*g x) k x=f x*pd g k x+g x*pd f k x := …  -- left out, as it's much like another proof
lemma XXd (x) : pd (XX 0) 0 x+pd (XX 1) 1 x+pd (XX 2) 2 x=fV (x 2) (ss x) := by
  have A (a b:ℝ) (k) : pd (fun x=>a*x k+b) k x=a := by
    have : HasFDerivAt (fun x:Space=>a*x k+b) _ x := (((EuclideanSpace.proj (𝕜:=ℝ) k).hasFDerivAt).const_mul a).add_const b
    --> this : HasFDerivAt (fun x => a * x.ofLp k + b) (a • EuclideanSpace.proj k) x
    rw [pd,this.fderiv]; /-> ⊢ (a • EuclideanSpace.proj k) (EuclideanSpace.single k 1) = a -/ simp
  have B (f:ℕ→ Space→ℝ) (h:∀n,ContDiff ℝ 1 (f n)) (k) : pd (fun x=>∑n∈rg fn,f n x) k x=∑n∈rg fn,pd (f n) k x := by
    unfold pd; rw [fderiv_fun_sum fun n _=>(h n).differentiable one_ne_zero x]; /-> ⊢ (∑ i ∈ rg fn, fderiv ℝ (f i) x) (EuclideanSpace.single k 1) = ∑ n ∈ rg fn, (fderiv ℝ (f n) x) (EuclideanSpace.single k 1) -/ simp
  have C (a b c P k) := pdm (f:=fun x=>a*x k+b) (g:=ga c P) (by fun_prop) (by fun_prop) k x
  --> C : ∀ (a b c : ℝ) (P : Space) (k : Fin 3), pd (fun x => (a * x.ofLp k + b) * ga c P x) k x = (a * x.ofLp k + b) * pd (ga c P) k x + ga c P x * pd (fun x => a * x.ofLp k + b) k x
  unfold XX fV; rw [B,B,B]
  · simp only [C,A,ga_pd,←Finset.sum_add_distrib,egx]; sc; simp [qq,ss,ax]; /-> i✝ : ℕ;  a✝ : i✝ ∈ rg fn  ⊢ (long) -/ ring
  --> ⊢ ∀ (n : ℕ), ContDiff ℝ 1 fun x => (fc n * x.ofLp 2 + if 2 = 2 then fd n - fc n * fp n else 0) * ga (fa n) (ax (fp n)) x
  all_goals intro n; fun_prop
def Dv (u:Space→ℝ) (x:Space) := fV (x 2) (ss x)*u x^2+2*u x*(XX 0 x*pd u 0 x+XX 1 x*pd u 1 x+XX 2 x*pd u 2 x)
lemma Dvi {u:Space→ℝ} (h:ContDiff ℝ 1 u) (i) {R:ℝ} (l:0≤ R) : ∃N:ℝ×ℝ→ℝ,Continuous N∧(∀q,N q=fN ((ax (zp i)+R•om q) 2) (ss (ax (zp i)+R•om q)) i)∧HI (fun x=>ch 0 R ‖x-ax (zp i)‖*Dv u x) (∫ q,R*N q*u (ax (zp i)+R•om q)^2∂nu) := by
  have c (k) := (XXc k).mul (h.mul h)
  --> c : ∀ (k : Fin 3), ContDiff ℝ 1 fun x => XX k x * (u x * u x)
  refine ⟨_,?_,fun _=>rfl,(sdiv (c 0) (c 1) (c 2) (ax (zp i)) l).cg (fun x=>?_) ?_⟩
  --> ⊢ Continuous fun x => fN ((ax (zp i) + R • om x).ofLp 2) (ss (ax (zp i) + R • om x)) i
  · unfold fN fA fB eg qq ss; fun_prop
  --> x : Space
  --> ⊢ ch 0 R ‖x - ax (zp i)‖ * Dv u x = ch 0 R ‖x - ax (zp i)‖ * (pd (fun x => XX 0 x * (u x * u x)) 0 x + pd (fun x => XX 1 x * (u x * u x)) 1 x + pd (fun x => XX 2 x * (u x * u x)) 2 x)
  · simp only [pdm (XXc _) (h.mul h),pdm h h,Dv,←XXd]; /-> ⊢ ch 0 R ‖x - ax (zp i)‖ * ((pd (XX 0) 0 x + pd (XX 1) 1 x + pd (XX 2) 2 x) * u x ^ 2 + 2 * u x * (XX 0 x * pd u 0 x + XX 1 x * pd u 1 x + XX 2 x * pd u 2 x)) = ch 0 R ‖x - ax (zp i)‖ * (XX 0 x * (u x * pd u 0 x + u x * pd u 0 x) + u x * u x * pd (XX 0) 0 x + (XX 1 x * (u x * pd u 1 x + u x * pd u 1 x) + u x * u x * pd (XX 1) 1 x) + (XX 2 x * (u x * pd u 2 x + u x * pd u 2 x) + u x * u x * pd (XX 2) 2 x)) -/ ring
  --> ⊢ ∫ (q : ℝ × ℝ), R * … * u (ax (zp i) + R • om q) ^ 2 ∂nu = ∫ (q : ℝ × ℝ), R ^ 2 * (XX 0 (ax (zp i) + R • om q) * (u (ax (zp i) + R • om q) * u (ax (zp i) + R • om q)) * (om q).ofLp 0 + XX 1 (ax (zp i) + R • om q) * (u (ax (zp i) + R • om q) * u (ax (zp i) + R • om q)) * (om q).ofLp 1 + XX 2 (ax (zp i) + R • om q) * (u (ax (zp i) + R • om q) * u (ax (zp i) + R • om q)) * (om q).ofLp 2) ∂nu
  · congr 1; ext q; simp [XXe,fN,ss,ax]; /-> q : ℝ × ℝ  ⊢ (long) -/ ring
lemma Dvl (u) {x:Space} {t p:ℝ} (a:0< t) (b:fX (x 2) (ss x)≤ t*(p-fV (x 2) (ss x))) : Dv u x≤ t*gr u x+p*u x^2 := by
  rw [show fX (x 2) (ss x)=XX 0 x^2+XX 1 x^2+XX 2 x^2 by simp [XXe,fX,ss]; ring] at b
  --> b : XX 0 x ^ 2 + XX 1 x ^ 2 + XX 2 x ^ 2 ≤ t * (p - fV (x.ofLp 2) (ss x))
  have c (k) := sq_nonneg (t*pd u k x-u x*XX k x)
  --> c : ∀ (k : Fin 3), 0 ≤ (t * pd u k x - u x * XX k x) ^ 2
  refine le_of_mul_le_mul_left ?_ a; unfold Dv gr
  --> ⊢ t * (fV (x.ofLp 2) (ss x) * u x ^ 2 + 2 * u x * (XX 0 x * pd u 0 x + XX 1 x * pd u 1 x + XX 2 x * pd u 2 x)) ≤ t * (t * (pd u 0 x ^ 2 + pd u 1 x ^ 2 + pd u 2 x ^ 2) + p * u x ^ 2)
  linarith [c 0,c 1,c 2,mul_le_mul_of_nonneg_right b (sq_nonneg (u x))]
lemma tri (x:Space) (p q) : ‖x-ax p‖≤‖x-ax q‖+|q-p| := by rw [←axa]; /-> ⊢ ‖x - ax p‖ ≤ ‖x - ax q‖ + ‖ax q - ax p‖ -/ exact norm_sub_le_norm_sub_add_norm_sub _ _ _
lemma zpb (i) : |zp i|≤8 := by unfold zp; /-> ⊢ |if i = 0 then -2.5 else if i = 1 then 0 else 5.5| ≤ 8 -/ split_ifs <;> norm_num [abs_le]
lemma tr8 (x:Space) {p} (h:|p|≤8) : ‖x-ax (zp 1)‖≤‖x-ax p‖+8 := (tri x _ p).trans (by simpa [zp])
lemma far (F:Facts) (x:Space) (l:60<‖x-ax (zp 1)‖) : 0≤ fP (x 2) (ss x) 3 := by
  obtain ⟨K,-,h,-⟩ := F.2.2.2.2.2.1
  --> K : ∀ k < nq, 0 ≤ kc k ∧ 0 ≤ ka k ∧ 0 < ks k ∧ kg k < rn 26 ∧ |kp k| ≤ 8 ∧ ∀ l < sn k, 0 < se k l ∧ 0 < wa k l ∧ |wp k l| ≤ 8
  --> h : ∑ k ∈ rg nq, (∑ l ∈ rg (sn k), |ww k l| * rexp (-wa k l * ↑(50 ^ 2)) + kc k * rexp (-(2 * ka k) * ↑(50 ^ 2))) + 0.36 ≤ 2 * kap
  have d {p} (h:|p|≤8) : 50≤‖x-ax p‖ := by linarith [tr8 x h]
  have g {a p} (l:0≤ a) (h:|p|≤8) : |eg (x 2) (ss x) a p|≤ exp (-a*50^2) := by
    rw [eg,abs_exp,qqx,neg_mul,neg_mul]; have := d h; /-> this : 50 ≤ ‖x - ax p‖  ⊢ rexp (-(a * ‖x - ax p‖ ^ 2)) ≤ rexp (-(a * 50 ^ 2)) -/ gcongr
  have a : -∑k∈rg nq,(∑l∈rg (sn k),|ww k l| *exp (-wa k l*50^2)+kc k*exp (-(2*ka k)*50^2))≤ fW (x 2) (ss x) := by
    simp only [←Finset.sum_neg_distrib,neg_add]; refine Finset.sum_le_sum fun k m=>?_
    --> k : ℕ;  m : k ∈ rg nq
    --> ⊢ ∑ x ∈ rg (sn k), -(|ww k x| * rexp (-wa k x * 50 ^ 2)) + -(kc k * rexp (-(2 * ka k) * 50 ^ 2)) ≤ ∑ l ∈ rg (sn k), ww k l * eg (x.ofLp 2) (ss x) (wa k l) (wp k l) + -kc k * eg (x.ofLp 2) (ss x) (2 * ka k) (kp k)
    obtain ⟨a,b,-,-,c,e⟩ := K k (by simpa using m)
    --> a : 0 ≤ kc k;  b : 0 ≤ ka k;  c : |kp k| ≤ 8;  e : ∀ l < sn k, 0 < se k l ∧ 0 < wa k l ∧ |wp k l| ≤ 8
    exact add_le_add (Finset.sum_le_sum fun l m=>have e := e l (by simpa using m); (amul le_rfl (g e.2.1.le e.2.2)).1) (amul (by simp [abs_of_nonneg a]) (g (by linarith) c)).1
  have b (i) := one_div_le_one_div_of_le (by norm_num) (d (zpb i))
  --> b : ∀ (i : ℕ), 1 / ‖x - ax (zp i)‖ ≤ 1 / 50
  simp only [fP,Finset.sum_range_succ,Finset.sum_range_zero,qqx,sqrt_sq (norm_nonneg _),zc,Nat.reduceEqDiff,↓reduceIte]
  --> ⊢ 0 ≤ 2 * kap + fW (x.ofLp 2) (ss x) + (0 + -2 * ↑4 * (1 / ‖x - ax (zp 0)‖) + -2 * ↑1 * (1 / ‖x - ax (zp 1)‖) + -2 * ↑4 * (1 / ‖x - ax (zp 2)‖))
  simp only [Nat.cast_pow,Nat.cast_ofNat] at h; rw [show (0.36:ℝ)=9/25 by norm_num] at h; simp only [Nat.cast_ofNat,Nat.cast_one]; /-> h : ∑ x ∈ rg nq, (∑ x_1 ∈ rg (sn x), |ww x x_1| * rexp (-wa x x_1 * 50 ^ 2) + kc x * rexp (-(2 * ka x) * 50 ^ 2)) + 9 / 25 ≤ 2 * kap  ⊢ 0 ≤ 2 * kap + fW (x.ofLp 2) (ss x) + (0 + -2 * 4 * (1 / ‖x - ax (zp 0)‖) + -2 * 1 * (1 / ‖x - ax (zp 1)‖) + -2 * 4 * (1 / ‖x - ax (zp 2)‖)) -/ exact (show ∀S k w p q r:ℝ,S+9/25≤2*k→ -S≤ w→ p≤1/50→ q≤1/50→ r≤1/50→0≤2*k+w+(0+ -2*4*p+ -2*1*q+ -2*4*r) by intros; linarith) _ _ _ _ _ _ h a (b 0) (b 1) (b 2)
lemma sep (F:Facts) (x:Space) {i j} (I:i<3) (J:j<3) (n:j≠i) (h:‖x-ax (zp i)‖≤ rb i 2) : rb j 2<‖x-ax (zp j)‖ := by
  have a := norm_sub_le_norm_sub_add_norm_sub (ax (zp i)) x (ax (zp j))
  --> a : ‖ax (zp i) - ax (zp j)‖ ≤ ‖ax (zp i) - x‖ + ‖x - ax (zp j)‖
  rw [axa,norm_sub_rev _ x] at a
  --> a : |zp i - zp j| ≤ ‖x - ax (zp i)‖ + ‖x - ax (zp j)‖
  suffices rb i 2+rb j 2< |zp i-zp j| by linarith
  obtain ⟨-,b,c⟩ := F.2.1
  --> b : ∀ i < 3, 0 < rb i 0 ∧ rb i 0 < rb i 1 ∧ rb i 1 < rb i 2 ∧ rb i 2 ≤ 3;  c : rb 0 2 + rb 1 2 < 2.5
  have := b 0 (by simp); have := b 1 (by simp); have := b 2 (by simp)
  --> this✝¹ : 0 < rb 0 0 ∧ rb 0 0 < rb 0 1 ∧ rb 0 1 < rb 0 2 ∧ rb 0 2 ≤ 3
  --> this✝ : 0 < rb 1 0 ∧ rb 1 0 < rb 1 1 ∧ rb 1 1 < rb 1 2 ∧ rb 1 2 ≤ 3
  --> this : 0 < rb 2 0 ∧ rb 2 0 < rb 2 1 ∧ rb 2 1 < rb 2 2 ∧ rb 2 2 ≤ 3
  interval_cases i <;> interval_cases j <;> first | omega | (norm_num [zp]; linarith)
def bl (u:Space→ℝ) (i:ℕ) (x:Space) := ch 0 (rb i 1) ‖x-ax (zp i)‖*lg (zc i) (fun _=>1) (rf (2*i)) (ax (zp i)) u x+ch (rb i 1) (rb i 2) ‖x-ax (zp i)‖*lg (zc i) (th i 1) (rf (2*i+1)) (ax (zp i)) u x-ch 0 (rb i 1) ‖x-ax (zp i)‖*Dv u x
lemma ptw (F:Facts) (u) (x:Space) (o:∀i,0<‖x-ax (zp i)‖) : ∑i∈rg 3,bl u i x+ch 0 60 ‖x-ax (zp 1)‖*Dv u x≤ gr u x+fP (x 2) (ss x) 3*u x^2 := by
  have B := F.2.1.2.1
  --> B : ∀ i < 3, 0 < rb i 0 ∧ rb i 0 < rb i 1 ∧ rb i 1 < rb i 2 ∧ rb i 2 ≤ 3
  have z {i} (I:i<3) (h:rb i 2<‖x-ax (zp i)‖) : bl u i x=0 := by simp [bl,ch,h.not_ge,((B i I).2.2.1.trans h).not_ge]
  by_cases! h:∃i<3,‖x-ax (zp i)‖≤ rb i 2
  --> h : ∃ i < 3, ‖x - ax (zp i)‖ ≤ rb i 2
  · obtain ⟨i,I,h⟩ := h
    --> i : ℕ;  I : i < 3;  h : ‖x - ax (zp i)‖ ≤ rb i 2
    obtain ⟨a,b,c,d⟩ := B i I
    --> a : 0 < rb i 0;  b : rb i 0 < rb i 1;  c : rb i 1 < rb i 2;  d : rb i 2 ≤ 3
    have l : ‖x-ax (zp 1)‖≤60 := by linarith [tr8 x (zpb i)]
    have g := (good F x l).1 i I; simp only [qqx,fUx] at g; specialize g (by gcongr)
    have e : fP (x 2) (ss x) 3=fP (x 2) (ss x) i-2*zc i/‖x-ax (zp i)‖ := by interval_cases i <;> simp [fP,Finset.sum_range_succ,qqx] <;> ring
    rw [Finset.sum_eq_single_of_mem i (by simpa) fun j m n=>have J := Finset.mem_range.1 m; z J (sep F x I J n h),e]
    --> ⊢ bl u i x + ch 0 60 ‖x - ax (zp 1)‖ * Dv u x ≤ gr u x + (fP (x.ofLp 2) (ss x) i - 2 * zc i / ‖x - ax (zp i)‖) * u x ^ 2
    rcases le_or_gt ‖x-ax (zp i)‖ (rb i 1) with k|k
    --> k : ‖x - ax (zp i)‖ ≤ rb i 1
    · simp [bl,ch,o,l,k,k.not_gt,lg,-norm_pos_iff]; /-> ⊢ (rf (2 * i) ‖x - ax (zp i)‖ - 2 * zc i / ‖x - ax (zp i)‖) * u x ^ 2 ≤ … -/ nlinarith [g.1 (by gcongr),sq_nonneg (u x)]
    --> k : rb i 1 < ‖x - ax (zp i)‖
    · obtain ⟨s,t,-⟩ := g.2 (by gcongr; /-> ⊢ 0 ≤ rb i 1 -/ linarith)
      --> s : 0 < rf (7 + (2 * i + 1)) ‖x - ax (zp i)‖
      --> t : 0 < rf (7 + (2 * i + 1)) ‖x - ax (zp i)‖ * (fP (x.ofLp 2) (ss x) i + -1 * rf (2 * i + 1) ‖x - ax (zp i)‖ + -1 * fV (x.ofLp 2) (ss x)) + -1 * fX (x.ofLp 2) (ss x)
      have := Dvl u (x:=x) (p:=fP (x 2) (ss x) i-rf (2*i+1) ‖x-ax (zp i)‖) s (by linarith)
      --> this : Dv u x ≤ rf (7 + (2 * i + 1)) ‖x - ax (zp i)‖ * gr u x + (fP (x.ofLp 2) (ss x) i - rf (2 * i + 1) ‖x - ax (zp i)‖) * u x ^ 2
      simp [bl,ch,o,l,k,h,k.not_ge,lg,th,-norm_pos_iff]; /-> ⊢ (1 - rf (7 + (2 * i + 1)) ‖x - ax (zp i)‖) * gr u x + (rf (2 * i + 1) ‖x - ax (zp i)‖ - 2 * zc i / ‖x - ax (zp i)‖) * u x ^ 2 + Dv u x ≤ … -/ linarith
  --> h : ∀ i < 3, rb i 2 < ‖x - ax (zp i)‖
  rw [Finset.sum_eq_zero fun j m=>have J := Finset.mem_range.1 m; z J (h j J)]
  --> ⊢ 0 + ch 0 60 ‖x - ax (zp 1)‖ * Dv u x ≤ gr u x + fP (x.ofLp 2) (ss x) 3 * u x ^ 2
  rcases le_or_gt ‖x-ax (zp 1)‖ 60 with l|l
  --> l : ‖x - ax (zp 1)‖ ≤ 60
  · have g := ((good F x l).2 (fun i I=>by rw [qqx]; exact pow_le_pow_left₀ (by linarith [B i I]) (h i I).le 2) (by rw [qqx]; nlinarith [o 1])).1
    --> g : 0 < fP (x.ofLp 2) (ss x) 3 + -1 * fV (x.ofLp 2) (ss x) + -1 * fX (x.ofLp 2) (ss x)
    rw [ch,if_pos ⟨o 1,l⟩]; /-> ⊢ 0 + 1 * Dv u x ≤ gr u x + fP (x.ofLp 2) (ss x) 3 * u x ^ 2 -/ linarith [Dvl u (x:=x) (p:=fP (x 2) (ss x) 3) one_pos (by linarith)]
  --> l : 60 < ‖x - ax (zp 1)‖
  · have := far F x l; simp [ch,l.not_ge,gr]; /-> this : 0 ≤ fP (x.ofLp 2) (ss x) 3  ⊢ 0 ≤ pd u 0 x ^ 2 + pd u 1 x ^ 2 + pd u 2 x ^ 2 + fP (x.ofLp 2) (ss x) 3 * u x ^ 2 -/ positivity
lemma oneb (F:Facts) {u:Space→ℝ} (h:ContDiff ℝ 1 u) {v} (H:HI (fun x=>gr u x+fP (x 2) (ss x) 3*u x^2) v) : 0≤ v+2*lam*((∫ x,orb 14 0 x*u x)^2+(∫ x,orb 14 2 x*u x)^2)+((∫ x,orb 20 0 x*u x)^2+(∫ x,orb 20 2 x*u x)^2) := by
  have B := F.2.1.2.1
  --> B : ∀ i < 3, 0 < rb i 0 ∧ rb i 0 < rb i 1 ∧ rb i 1 < rb i 2 ∧ rb i 2 ≤ 3
  have A (i) (I:i<3) : ∃v,HI (bl u i) v∧0≤ v+2*lam*(∫ x,orb 14 i x*u x)^2+(∫ x,orb 20 i x*u x)^2 := by
    obtain ⟨a,b,c,d⟩ := B i I
    --> a : 0 < rb i 0;  b : rb i 0 < rb i 1;  c : rb i 1 < rb i 2;  d : rb i 2 ≤ 3
    have p := (a.trans b).le
    --> p : 0 ≤ rb i 1
    obtain ⟨v,V,l⟩ := balls F h i I
    --> H : HI (fun x => gr u x + fP (x.ofLp 2) (ss x) 3 * u x ^ 2) v✝
    --> V : HI (fun x => ch 0 (rb i 1) ‖x - ax (zp i)‖ * lg (zc i) (fun x => 1) (rf (2 * i)) (ax (zp i)) u x + ch (rb i 1) (rb i 2) ‖x - ax (zp i)‖ * lg (zc i) (th i 1) (rf (2 * i + 1)) (ax (zp i)) u x) v
    --> l : be i * rb i 1 ^ 2 * ∫ (q : ℝ × ℝ), u (ax (zp i) + rb i 1 • om q) ^ 2 ∂nu ≤ v + 2 * lam * (∫ (x : Space), orb 14 i x * u x) ^ 2 + 1 * (∫ (x : Space), orb 20 i x * u x) ^ 2
    obtain ⟨N,C,e,k⟩ := Dvi h i p
    --> N : ℝ × ℝ → ℝ;  C : Continuous N
    --> e : ∀ (q : ℝ × ℝ), N q = fN ((ax (zp i) + rb i 1 • om q).ofLp 2) (ss (ax (zp i) + rb i 1 • om q)) i
    --> k : HI (fun x => ch 0 (rb i 1) ‖x - ax (zp i)‖ * Dv u x) (∫ (q : ℝ × ℝ), rb i 1 * N q * u (ax (zp i) + rb i 1 • om q) ^ 2 ∂nu)
    refine ⟨_,V.sub k,?_⟩
    --> ⊢ 0 ≤ v - ∫ (q : ℝ × ℝ), rb i 1 * N q * u (ax (zp i) + rb i 1 • om q) ^ 2 ∂nu + … + …
    suffices ∫ q,rb i 1*N q*u (ax (zp i)+rb i 1•om q)^2∂nu≤ be i*rb i 1^2*∫ q,u (ax (zp i)+rb i 1•om q)^2∂nu by linarith
    have := h.continuous
    --> this : Continuous u
    rw [←integral_const_mul]; refine integral_mono (by ni) (by ni) fun q=>mul_le_mul_of_nonneg_right ?_ (sq_nonneg _)
    --> q : ℝ × ℝ  ⊢ rb i 1 * N q ≤ be i * rb i 1 ^ 2
    have r := om_r (ax (zp i)) p q
    --> r : ‖ax (zp i) + rb i 1 • om q - ax (zp i)‖ = rb i 1
    rw [e]; generalize ax (zp i)+rb i 1•om q=x at r
    --> x : Space;  r : ‖x - ax (zp i)‖ = rb i 1  ⊢ rb i 1 * fN (x.ofLp 2) (ss x) i ≤ be i * rb i 1 ^ 2
    have g := (good F x (by linarith [tr8 x (zpb i)])).1 i I; rw [qqx,r] at g
    linarith [mul_nonneg p (((g (by gcongr)).2 le_rfl).2.2 le_rfl).le]
  choose! w a b using A
  --> w : ℕ → ℝ;  a : ∀ i < 3, HI (bl u i) (w i)
  --> b : ∀ i < 3, 0 ≤ w i + 2 * lam * (∫ (x : Space), orb 14 i x * u x) ^ 2 + (∫ (x : Space), orb 20 i x * u x) ^ 2
  obtain ⟨N,-,e,k⟩ := Dvi h 1 (R:=60) (by simp)
  --> N : ℝ × ℝ → ℝ
  --> e : ∀ (q : ℝ × ℝ), N q = fN ((ax (zp 1) + 60 • om q).ofLp 2) (ss (ax (zp 1) + 60 • om q)) 1
  --> k : HI (fun x => ch 0 60 ‖x - ax (zp 1)‖ * Dv u x) (∫ (q : ℝ × ℝ), 60 * N q * u (ax (zp 1) + 60 • om q) ^ 2 ∂nu)
  have L := ((HI.sum (rg 3) fun i m=>a i (Finset.mem_range.1 m)).add k).lea H (by
    --> ⊢ ∀ᵐ (x : Space), ∑ i ∈ rg 3, bl u i x + ch 0 60 ‖x - ax (zp 1)‖ * Dv u x ≤ gr u x + fP (x.ofLp 2) (ss x) 3 * u x ^ 2
    filter_upwards [ae_all_iff.2 fun i=>Measure.ae_ne volume (ax (zp i))] with x n
    --> x : Space;  n : ∀ (i : ℕ), x ≠ ax (zp i)
    exact ptw F u x fun i=>norm_sub_pos_iff.2 (n i))
  --> L : ∑ i ∈ rg 3, w i + ∫ (q : ℝ × ℝ), 60 * N q * u (ax (zp 1) + 60 • om q) ^ 2 ∂nu ≤ v
  have P : 0≤∫ q,60*N q*u (ax (zp 1)+(60:ℝ)•om q)^2∂nu := integral_nonneg fun q=>by
    --> q : ℝ × ℝ  ⊢ 0 q ≤ 60 * N q * u (ax (zp 1) + 60 • om q) ^ 2
    have r := om_r (ax (zp 1)) (r:=60) (by simp) q
    --> r : ‖ax (zp 1) + 60 • om q - ax (zp 1)‖ = 60
    simp only [e,Pi.zero_apply]; generalize ax (zp 1)+(60:ℝ)•om q=x at r
    --> x : Space;  r : ‖x - ax (zp 1)‖ = 60  ⊢ 0 ≤ 60 * fN (x.ofLp 2) (ss x) 1 * u x ^ 2
    have g := (good F x r.le).2; simp only [qqx,r] at g
    --> g : (∀ i < 3, rb i 2 ^ 2 ≤ ‖x - ax (zp i)‖ ^ 2) → 60 ^ 2 ≤ 3600 → 0 < fP (x.ofLp 2) (ss x) 3 + -1 * fV (x.ofLp 2) (ss x) + -1 * fX (x.ofLp 2) (ss x) ∧ (3600 ≤ 60 ^ 2 → 0 < fN (x.ofLp 2) (ss x) 1)
    have := (g (fun i I=>by gcongr <;> linarith [B i I,tr8 x (zpb i)]) (by norm_num)).2 (by norm_num)
    --> this : 0 < fN (x.ofLp 2) (ss x) 1
    positivity
  have c := b 1 (by simp)
  --> c : 0 ≤ w 1 + 2 * lam * (∫ (x : Space), orb 14 1 x * u x) ^ 2 + (∫ (x : Space), orb 20 1 x * u x) ^ 2
  simp [orb,tr,rf,F.2.2.2.1.2.2.1,F.2.2.2.1.2.2.2.1] at c
  --> c : 0 ≤ w 1
  simp only [Finset.sum_range_succ,Finset.sum_range_zero] at L
  --> L : 0 + w 0 + w 1 + w 2 + ∫ (q : ℝ × ℝ), 60 * N q * u (ax (zp 1) + 60 • om q) ^ 2 ∂nu ≤ v
  linarith [b 0 (by simp),b 2 (by simp)]

end
end
section
open MeasureTheory Real Set Function Numerics
noncomputable section
set_option maxHeartbeats 1000000
lemma rie {g:ℝ→ℝ} (c:Continuous g) {n a b} (p:0< n) (o:0≤ a) (l:a< b) (G:ℝ→ℝ→ℝ) (h:∀x y r,0≤ x→ x≤ r→ r≤ y→ g r≤ G x y) : ∫ r in a..b,g r≤∑m∈rg n,(b-a)/n*G (gd n m a b) (gd n (m+1) a b) := by
  have e := intervalIntegral.sum_integral_adjacent_intervals (μ:=volume) (a:=fun m=>gd n m a b) (n:=n) fun _ _=>c.intervalIntegrable _ _
  --> e : ∑ k ∈ rg n, ∫ (x : ℝ) in gd n k a b..gd n (k + 1) a b, g x = ∫ (x : ℝ) in gd n 0 a b..gd n n a b, g x
  simp only [gd0,gdn p] at e; rw [←e]; refine Finset.sum_le_sum fun m _=>?_
  --> e : ∑ k ∈ rg n, ∫ (x : ℝ) in gd n k a b..gd n (k + 1) a b, g x = ∫ (x : ℝ) in a..b, g x;  m : ℕ
  --> x✝ : m ∈ rg n
  --> ⊢ ∫ (x : ℝ) in gd n m a b..gd n (m + 1) a b, g x ≤ (b - a) / ↑n * G (gd n m a b) (gd n (m + 1) a b)
  refine (intervalIntegral.integral_mono_on (gdl p l m).le (by ii) (by ii) fun r k=>h _ _ r (o.trans (gda l n m)) k.1 k.2).trans ?_
  --> ⊢ ∫ (u : ℝ) in gd n m a b..gd n (m + 1) a b, G (gd n m a b) (gd n (m + 1) a b) ≤ …
  simp [gds]
lemma orbn (e i) : Ni (orb e i) := trn (rf_c _) _ _ _
lemma orb2 (F:Facts) (e) {i} (I:i<3) : ∫ x,orb e i x^2=∫ r in rb i 0..rb i 2,4*π*(r^2*rf (e+2*i) r^2) := by
  obtain ⟨a,b,c,d⟩ := F.2.1.2.1 i I
  --> a : 0 < rb i 0;  b : rb i 0 < rb i 1;  c : rb i 1 < rb i 2;  d : rb i 2 ≤ 3
  exact ((radi (f:=fun r=>rf (e+2*i) r^2) (by fun_prop) a.le (b.trans c).le (ax (zp i))).cg (fun x=>by unfold orb tr ch; split_ifs <;> simp) rfl).2
lemma orbl (F:Facts) (e) {i} (I:i<3) (E:e<21) : ∫ x,orb e i x^2≤ nrm (e+2*i) (rb i 0) (rb i 2) := by
  obtain ⟨a,b,c,d⟩ := F.2.1.2.1 i I
  --> a : 0 < rb i 0;  b : rb i 0 < rb i 1;  c : rb i 1 < rb i 2;  d : rb i 2 ≤ 3
  rw [orb2 F e I]; refine rie (by fun_prop) F.2.2.2.1.1 a.le (b.trans c) (nc (e+2*i)) fun x y r p l u=>?_
  --> x y r : ℝ;  p : 0 ≤ x;  l : x ≤ r;  u : r ≤ y
  --> ⊢ 4 * π * (r ^ 2 * rf (e + 2 * i) r ^ 2) ≤ nc (e + 2 * i) x y
  have h := rlb F (e+2*i) (by omega) p l u
  --> h : rl (e + 2 * i) x y ≤ rf (e + 2 * i) r ∧ rf (e + 2 * i) r ≤ rl (e + 2 * i) y x
  have := abs_le_max_abs_abs h.1 h.2; have := p.trans l
  --> this✝ : |rf (e + 2 * i) r| ≤ max |rl (e + 2 * i) x y| |rl (e + 2 * i) y x|;  this : 0 ≤ r
  rw [nc,←sq_abs (rf _ _)]; /-> ⊢ 4 * π * (r ^ 2 * |rf (e + 2 * i) r| ^ 2) ≤ 4 * π * (y ^ 2 * max |rl (e + 2 * i) x y| |rl (e + 2 * i) y x| ^ 2) -/ gcongr
def UU (r:ℝ) : ℝ := max r 0.000001/max (1-r*rf 26 r) 0.000001
lemma UUp (r) : 0< UU r := by unfold UU; /-> ⊢ 0 < max r 1e-6 / max (1 - r * rf 26 r) 1e-6 -/ positivity
@[fun_prop] lemma UUc : Continuous UU := Continuous.div (by fun_prop) (by fun_prop) fun _=>by positivity
lemma wp0 (F:Facts) (r) : 0≤ rf 26 r := Finset.sum_nonneg fun n m=>mul_nonneg (F.2.2.2.1.2.2.2.2.1 n (by simpa using m)).1 (exp_pos _).le
lemma wle (F:Facts) {x y r:ℝ} (p:0≤ x) (a:x≤ r) (b:r≤ y) : r*rf 26 r≤ y*rl 26 y x := mul_le_mul b (rlb F 26 (by simp) p a b).2 (wp0 F r) (by linarith)
lemma UUl (F:Facts) {r} (p:0< r) : (UU r)⁻¹+rf 26 r≤1/r := by
  obtain ⟨N,-,-,-,a,b,c⟩ := F.2.2.2.1
  --> N : 0 < cn 6;  a : ∀ n < rn 26, 0 ≤ rc 26 n ∧ 0 < ra 26 n
  --> b : ∑ n ∈ rg (rn 26), rc 26 n / (ra 26 n * 100) ≤ 0.9
  --> c : ∀ n < cn 6, gd (cn 6) (n + 1) 0 100 * rl 26 (gd (cn 6) (n + 1) 0 100) (gd (cn 6) n 0 100) ≤ 0.999999
  have h : r*rf 26 r≤0.999999 := by
    rcases le_total r 100 with l|l
    --> l : r ≤ 100
    · obtain ⟨m,M,x,y⟩ := grid N p.le l
      --> m : ℕ;  M : m < cn 6;  x : gd (cn 6) m 0 100 ≤ r;  y : r ≤ gd (cn 6) (m + 1) 0 100
      exact (wle F (gda (by simp) _ _) x y).trans (c m M)
    --> l : 100 ≤ r
    refine le_trans ?_ (b.trans (by norm_num)); rw [rf,Finset.mul_sum]; refine Finset.sum_le_sum fun n m=>?_
    --> n : ℕ;  m : n ∈ rg (rn 26)  ⊢ r * (rc 26 n * rexp (-ra 26 n * r ^ 2)) ≤ rc 26 n / (ra 26 n * 100)
    obtain ⟨u,v⟩ := a n (by simpa using m)
    --> u : 0 ≤ rc 26 n;  v : 0 < ra 26 n
    rw [neg_mul,exp_neg]
    --> ⊢ r * (rc 26 n * (rexp (ra 26 n * r ^ 2))⁻¹) ≤ rc 26 n / (ra 26 n * 100)
    calc _≤ r*(rc 26 n*(ra 26 n*r^2)⁻¹) := by gcongr; /-> ⊢ ra 26 n * r ^ 2 ≤ rexp (ra 26 n * r ^ 2) -/ linarith [add_one_le_exp (ra 26 n*r^2)]
      _=rc 26 n/(ra 26 n*r) := by field_simp
      _≤_ := by gcongr
  rw [UU,inv_div,max_eq_left (by linarith)]
  --> ⊢ (1 - r * rf 26 r) / max r 1e-6 + rf 26 r ≤ 1 / r
  calc _≤(1-r*rf 26 r)/r+rf 26 r := by gcongr; linarith; /-> ⊢ r ≤ max r 1e-6 -/ exact le_max_left _ _
    _=_ := by field_simp; /-> ⊢ 1 - r * rf 26 r + r * rf 26 r = 1 -/ ring
lemma dnl (F:Facts) {a b:ℝ} (p:0< a) (q:0< b) (P) : ∃v,HI (fun x:Space×Space=>ga a P x.1*ga b P x.2*tr 0 6 UU 0 (x.1-x.2)) v∧v≤ dn a b := by
  refine ⟨_,conv p q P (trn UUc _ _ _),mul_le_mul_of_nonneg_left ?_ (vo_pos (add_pos p q)).le⟩
  --> ⊢ ∫ (z : Space), tr 0 6 UU 0 z * ga (a * b / (a + b)) 0 z ≤ ∑ n ∈ rg (cn 6), (6 - 0) / ↑(cn 6) * dc (a * b / (a + b)) (gd (cn 6) n 0 6) (gd (cn 6) (n + 1) 0 6)
  have m : 0< a*b/(a+b) := by positivity
  generalize a*b/(a+b)=t at m
  --> t : ℝ;  m : 0 < t
  --> ⊢ ∫ (z : Space), tr 0 6 UU 0 z * ga t 0 z ≤ ∑ n ∈ rg (cn 6), (6 - 0) / ↑(cn 6) * dc t (gd (cn 6) n 0 6) (gd (cn 6) (n + 1) 0 6)
  rw [((radi (f:=fun r=>UU r*exp (-t*r^2)) (by fun_prop) le_rfl (b:=6) (by simp) 0).cg (g:=fun z=>tr 0 6 UU 0 z*ga t 0 z) (fun x=>mul_assoc _ _ _) rfl).2]
  --> ⊢ ∫ (r : ℝ) in 0..6, 4 * π * (r ^ 2 * (UU r * rexp (-t * r ^ 2))) ≤ …
  refine (rie (by fun_prop) F.2.2.2.1.1 le_rfl (by simp) (dc t) fun x y r o l u=>?_).trans (by simp)
  --> x y r : ℝ;  o : 0 ≤ x;  l : x ≤ r;  u : r ≤ y
  --> ⊢ 4 * π * (r ^ 2 * (UU r * rexp (-t * r ^ 2))) ≤ dc t x y
  have := o.trans l
  --> this : 0 ≤ r
  have : UU r≤ max y 0.000001/max (1-y*rl 26 y x) 0.000001 := div_le_div₀ (by positivity) (by gcongr) (by positivity) (max_le_max (by linarith [wle F o l u]) le_rfl)
  have := UUp r; simp only [dc,neg_mul]; /-> this : 0 < UU r  ⊢ 4 * π * (r ^ 2 * (UU r * rexp (-(t * r ^ 2)))) ≤ 4 * π * (y ^ 2 * (max y 1e-6 / max (1 - y * rl 26 y x) 1e-6 * rexp (-(t * x ^ 2)))) -/ gcongr
lemma sumle {X:Type} [MeasureSpace X] {n} {f:ℕ→ X→ℝ} {b:ℕ→ℝ} (h:∀i< n,∃v,HI (f i) v∧v≤ b i) : ∃v,HI (fun x=>∑i∈rg n,f i x) v∧v≤∑i∈rg n,b i := by
  choose! v a c using fun i m=>h i (Finset.mem_range.1 m)
  --> v : ℕ → ℝ;  a : ∀ i ∈ rg n, HI (f i) (v i);  c : ∀ i ∈ rg n, v i ≤ b i
  exact ⟨_,HI.sum _ a,Finset.sum_le_sum c⟩
lemma core (F:Facts) (i) (I:i<3) (n:i≠1) : (0<∫ x,orb 14 i x^2)∧(∫ x,orb 14 i x^2)≤1∧0< an i∧(∫ x,orb 20 i x^2)≤ an i∧∃D,HI (fun q:Space×Space=>orb 14 i q.1^2*orb 14 i q.2^2*UU ‖q.1-q.2‖) D∧lam*D≤1 := by
  obtain ⟨a,b,c,d⟩ := F.2.1.2.1 i I
  --> a : 0 < rb i 0;  b : rb i 0 < rb i 1;  c : rb i 1 < rb i 2;  d : rb i 2 ≤ 3
  obtain ⟨N,p,u,v,w,z⟩ := (F.2.2.2.2.1 i I).resolve_left n
  --> N : 0 < rn (14 + 2 * i);  p : ∀ n < rn (14 + 2 * i), 0 < rc (14 + 2 * i) n ∧ 0 < ra (14 + 2 * i) n
  --> u : nrm (14 + 2 * i) (rb i 0) (rb i 2) ≤ 1;  v : nrm (20 + 2 * i) (rb i 0) (rb i 2) ≤ an i
  --> w : 0 < an i;  z : lam * den (14 + 2 * i) ≤ 1
  refine ⟨?_,(orbl F 14 I (by simp)).trans u,w,(orbl F 20 I (by simp)).trans v,?_⟩
  --> ⊢ 0 < ∫ (x : Space), orb 14 i x ^ 2
  · rw [orb2 F _ I]; refine intervalIntegral.intervalIntegral_pos_of_pos_on (by ii) (fun r m=>?_) (b.trans c)
    --> r : ℝ;  m : r ∈ Ioo (rb i 0) (rb i 2)  ⊢ 0 < 4 * π * (r ^ 2 * rf (14 + 2 * i) r ^ 2)
    have := a.trans m.1
    --> this : 0 < r
    have : 0< rf (14+2*i) r := Finset.sum_pos (fun n m=>mul_pos (p n (by simpa using m)).1 (exp_pos _)) ⟨0,by simpa⟩
    positivity
  --> ⊢ ∃ D, HI (fun q => orb 14 i q.1 ^ 2 * orb 14 i q.2 ^ 2 * UU ‖q.1 - q.2‖) D ∧ lam * D ≤ 1
  generalize E:14+2*i=e at p z
  --> e : ℕ;  E : 14 + 2 * i = e;  p : ∀ n < rn e, 0 < rc e n ∧ 0 < ra e n;  z : lam * den e ≤ 1
  have : ∃v,HI (fun x:Space×Space=>∑j∈rg (rn e),∑k∈rg (rn e),∑l∈rg (rn e),∑m∈rg (rn e),rc e j*rc e k*(rc e l*rc e m)*(ga (ra e j+ra e k) (ax (zp i)) x.1*ga (ra e l+ra e m) (ax (zp i)) x.2*tr 0 6 UU 0 (x.1-x.2))) v∧v≤ den e := sumle fun j J=>sumle fun k K=>sumle fun l L=>sumle fun m M=>
    (dnl F (add_pos (p j J).2 (p k K).2) (add_pos (p l L).2 (p m M).2) (ax (zp i))).elim fun v h=>
    (⟨_,h.1.mul _,mul_le_mul_of_nonneg_left h.2 (mul_pos (mul_pos (p j J).1 (p k K).1) (mul_pos (p l L).1 (p m M).1)).le⟩ : ∃v,HI (fun x:Space×Space=>rc e j*rc e k*(rc e l*rc e m)*(ga (ra e j+ra e k) (ax (zp i)) x.1*ga (ra e l+ra e m) (ax (zp i)) x.2*tr 0 6 UU 0 (x.1-x.2))) v∧v≤ rc e j*rc e k*(rc e l*rc e m)*dn (ra e j+ra e k) (ra e l+ra e m))
  obtain ⟨v,H,l⟩ := this
  --> v : ℝ
  --> H : HI (fun x => ∑ j ∈ rg (rn e), ∑ k ∈ rg (rn e), ∑ l ∈ rg (rn e), ∑ m ∈ rg (rn e), rc e j * rc e k * (rc e l * rc e m) * (ga (ra e j + ra e k) (ax (zp i)) x.1 * ga (ra e l + ra e m) (ax (zp i)) x.2 * tr 0 6 UU 0 (x.1 - x.2))) v
  --> l : v ≤ den e
  have S (x P:Space) (t:ℝ) : rf e ‖x-P‖^2*t=∑j∈rg (rn e),∑k∈rg (rn e),rc e j*rc e k*ga (ra e j+ra e k) P x*t := by
    rw [sq,rf,Finset.sum_mul_sum]; simp only [Finset.sum_mul,ga,neg_add,add_mul,exp_add]; sc; /-> a✝¹ : i✝¹ ∈ rg (rn e);  a✝ : i✝ ∈ rg (rn e)  ⊢ rc e i✝¹ * rexp (-ra e i✝¹ * ‖x - P‖ ^ 2) * (rc e i✝ * rexp (-ra e i✝ * ‖x - P‖ ^ 2)) * t = rc e i✝¹ * rc e i✝ * (rexp (-ra e i✝¹ * ‖x - P‖ ^ 2) * rexp (-ra e i✝ * ‖x - P‖ ^ 2)) * t -/ ring
  replace H := H.cg (g:=fun x=>rf e ‖x.1-ax (zp i)‖^2*(rf e ‖x.2-ax (zp i)‖^2*tr 0 6 UU 0 (x.1-x.2))) (fun x=>by rw [S,S]; simp only [Finset.mul_sum]; sc; ring) rfl
  --> H : HI (fun x => rf e ‖x.1 - ax (zp i)‖ ^ 2 * (rf e ‖x.2 - ax (zp i)‖ ^ 2 * tr 0 6 UU 0 (x.1 - x.2))) v
  have A : ∀ᵐ x:Space×Space,orb 14 i x.1^2*orb 14 i x.2^2*UU ‖x.1-x.2‖≤ rf e ‖x.1-ax (zp i)‖^2*(rf e ‖x.2-ax (zp i)‖^2*tr 0 6 UU 0 (x.1-x.2)) := by
    have : ∀ᵐ x:Space×Space,x.2≠x.1 := (Measure.ae_prod_iff_ae_ae (measurableSet_eq_fun measurable_snd measurable_fst).compl).2 (.of_forall fun x=>Measure.ae_ne volume x)
    filter_upwards [this] with x n
    --> x : Space × Space;  n : x.2 ≠ x.1
    have := UUp ‖x.1-x.2‖
    --> this : 0 < UU ‖x.1 - x.2‖
    have o : 0≤ tr 0 6 UU 0 (x.1-x.2) := by simp only [tr,ch,sub_zero]; /-> ⊢ 0 ≤ (if 0 < ‖x.1 - x.2‖ ∧ ‖x.1 - x.2‖ ≤ 6 then 1 else 0) * UU ‖x.1 - x.2‖ -/ positivity
    simp only [orb,E]; rw [tr,tr,ch,ch]; split_ifs with s t
    --> s : rb i 0 < ‖x.1 - ax (zp i)‖ ∧ ‖x.1 - ax (zp i)‖ ≤ rb i 2
    --> t : rb i 0 < ‖x.2 - ax (zp i)‖ ∧ ‖x.2 - ax (zp i)‖ ≤ rb i 2
    --> ⊢ (1 * rf e ‖x.1 - ax (zp i)‖) ^ 2 * (1 * rf e ‖x.2 - ax (zp i)‖) ^ 2 * UU ‖x.1 - x.2‖ ≤ …
    · have k := norm_sub_le_norm_sub_add_norm_sub x.1 (ax (zp i)) x.2; rw [norm_sub_rev (ax _)] at k
      --> k : ‖x.1 - x.2‖ ≤ ‖x.1 - ax (zp i)‖ + ‖x.2 - ax (zp i)‖
      rw [tr,ch,sub_zero,if_pos ⟨norm_sub_pos_iff.2 n.symm,by linarith⟩]; /-> ⊢ … ≤ rf e ‖x.1 - ax (zp i)‖ ^ 2 * (rf e ‖x.2 - ax (zp i)‖ ^ 2 * (1 * UU ‖x.1 - x.2‖)) -/ linarith
    --> s : rb i 0 < ‖x.1 - ax (zp i)‖ ∧ ‖x.1 - ax (zp i)‖ ≤ rb i 2
    --> t : ¬(rb i 0 < ‖x.2 - ax (zp i)‖ ∧ ‖x.2 - ax (zp i)‖ ≤ rb i 2)
    --> ⊢ (1 * rf e ‖x.1 - ax (zp i)‖) ^ 2 * (0 * rf e ‖x.2 - ax (zp i)‖) ^ 2 * UU ‖x.1 - x.2‖ ≤ …
    all_goals (refine le_trans (b:=0) (by simp) ?_; positivity)
  have m := (orbn 14 i).m
  --> m : Measurable (orb 14 i)
  have J : Integrable fun x:Space×Space=>orb 14 i x.1^2*orb 14 i x.2^2*UU ‖x.1-x.2‖ := H.1.mono' (Measurable.aestronglyMeasurable (by fun_prop)) (A.mono fun x h=>by have := UUp ‖x.1-x.2‖; /-> x : Space × Space;  h : orb 14 i x.1 ^ 2 * orb 14 i x.2 ^ 2 * UU ‖x.1 - x.2‖ ≤ rf e ‖x.1 - ax (zp i)‖ ^ 2 * (rf e ‖x.2 - ax (zp i)‖ ^ 2 * tr 0 6 UU 0 (x.1 - x.2));  this : 0 < UU ‖x.1 - x.2‖  ⊢ ‖orb 14 i x.1 ^ 2 * orb 14 i x.2 ^ 2 * UU ‖x.1 - x.2‖‖ ≤ rf e ‖x.1 - ax (zp i)‖ ^ 2 * (rf e ‖x.2 - ax (zp i)‖ ^ 2 * tr 0 6 UU 0 (x.1 - x.2)) -/ rwa [norm_of_nonneg (by positivity)])
  exact ⟨_,hi J,(mul_le_mul_of_nonneg_left (((hi J).lea H A).trans l) F.2.2.2.1.2.1).trans z⟩
def KK (k:ℕ) (x y:Space) := ga (ka k) (ax (kp k)) x*ga (ka k) (ax (kp k)) y*ga (ks k) x y
lemma KKl (F:Facts) (x y) : ∑k∈rg nq,kc k*KK k x y≤ rf 26 ‖x-y‖ := by
  obtain ⟨K,B,-⟩ := F.2.2.2.2.2.1
  --> K : ∀ k < nq, 0 ≤ kc k ∧ 0 ≤ ka k ∧ 0 < ks k ∧ kg k < rn 26 ∧ |kp k| ≤ 8 ∧ ∀ l < sn k, 0 < se k l ∧ 0 < wa k l ∧ |wp k l| ≤ 8
  --> B : ∀ n < cn 6, ∀ g < rn 26, (∑ k ∈ rg nq, if kg k = g then kc k * rexp (-2 * ka k * max 0 (max (gd (cn 6) n (-8) 8 - kp k) (kp k - gd (cn 6) (n + 1) (-8) 8)) ^ 2) else 0) ≤ rc 26 g
  obtain ⟨m,M,a,b⟩ := grid F.2.2.2.1.1 (a:=-8) (b:=8) (r:=max (-8) (min 8 ((x 2+y 2)/2))) (by simp) (by simp)
  --> m : ℕ;  M : m < cn 6;  a : gd (cn 6) m (-8) 8 ≤ max (-8) (min 8 ((x.ofLp 2 + y.ofLp 2) / 2))
  --> b : max (-8) (min 8 ((x.ofLp 2 + y.ofLp 2) / 2)) ≤ gd (cn 6) (m + 1) (-8) 8
  refine le_trans ?_ (Finset.sum_le_sum fun g G=>mul_le_mul_of_nonneg_right (B m M g (Finset.mem_range.1 G)) (exp_pos _).le)
  --> ⊢ ∑ k ∈ rg nq, kc k * KK k x y ≤ ∑ i ∈ rg (rn 26), (∑ k ∈ rg nq, if kg k = i then kc k * rexp (-2 * ka k * max 0 (max (gd (cn 6) m (-8) 8 - kp k) (kp k - gd (cn 6) (m + 1) (-8) 8)) ^ 2) else 0) * rexp (-ra 26 i * ‖x - y‖ ^ 2)
  simp only [Finset.sum_mul]; rw [Finset.sum_comm]; refine Finset.sum_le_sum fun k n=>?_
  --> k : ℕ;  n : k ∈ rg nq
  --> ⊢ kc k * KK k x y ≤ ∑ x_1 ∈ rg (rn 26), (if kg k = x_1 then … else 0) * rexp (-ra 26 x_1 * ‖x - y‖ ^ 2)
  obtain ⟨c,d,-,g,p,-⟩ := K k (by simpa using n)
  --> c : 0 ≤ kc k;  d : 0 ≤ ka k;  g : kg k < rn 26;  p : |kp k| ≤ 8
  simp only [ite_mul,zero_mul,Finset.sum_ite_eq,Finset.mem_range,g,if_true]
  --> ⊢ kc k * KK k x y ≤ … * rexp (-ra 26 (kg k) * ‖x - y‖ ^ 2)
  generalize gd (cn 6) m (-8) 8=u at a; generalize gd (cn 6) (m+1) (-8) 8=v at b
  --> u : ℝ;  a : u ≤ max (-8) (min 8 ((x.ofLp 2 + y.ofLp 2) / 2));  v : ℝ
  --> b : max (-8) (min 8 ((x.ofLp 2 + y.ofLp 2) / 2)) ≤ v
  --> ⊢ kc k * KK k x y ≤ kc k * rexp (-2 * ka k * max 0 (max (u - kp k) (kp k - v)) ^ 2) * rexp (-ra 26 (kg k) * ‖x - y‖ ^ 2)
  have h : max 0 (max (u-kp k) (kp k-v))≤|(x 2+y 2)/2-kp k| := by
    have p := abs_le.1 p; generalize (x 2+y 2)/2=t at a b ⊢
    --> p : -8 ≤ kp k ∧ kp k ≤ 8;  t : ℝ;  a : u ≤ max (-8) (min 8 t);  b : max (-8) (min 8 t) ≤ v
    --> ⊢ max 0 (max (u - kp k) (kp k - v)) ≤ |t - kp k|
    have := le_abs_self (t-kp k); have := neg_abs_le (t-kp k); have o := abs_nonneg (t-kp k)
    --> this✝ : t - kp k ≤ |t - kp k|;  this : -|t - kp k| ≤ t - kp k;  o : 0 ≤ |t - kp k|
    have : max (-8) (min 8 t)≤ kp k+|t-kp k| := max_le (by linarith) (min_le_of_right_le (by linarith))
    have : kp k-|t-kp k|≤ max (-8) (min 8 t) := le_max_of_le_right (le_min (by linarith) (by linarith))
    exact max_le o (max_le (by linarith) (by linarith))
  replace h := pow_le_pow_left₀ (le_max_left _ _) h 2; rw [sq_abs] at h
  --> h : max 0 (max (u - kp k) (kp k - v)) ^ 2 ≤ ((x.ofLp 2 + y.ofLp 2) / 2 - kp k) ^ 2
  rw [mul_assoc]; refine mul_le_mul_of_nonneg_left ?_ c
  --> ⊢ KK k x y ≤ rexp (-2 * ka k * max 0 (max (u - kp k) (kp k - v)) ^ 2) * rexp (-ra 26 (kg k) * ‖x - y‖ ^ 2)
  simp only [KK,ga,←exp_add,exp_le_exp,axn,ks]; simp only [nsq,PiLp.sub_apply]
  --> ⊢ -ka k * ((x.ofLp 2 - kp k) ^ 2 + (x.ofLp 0 ^ 2 + x.ofLp 1 ^ 2)) + -ka k * ((y.ofLp 2 - kp k) ^ 2 + (y.ofLp 0 ^ 2 + y.ofLp 1 ^ 2)) + -(ra 26 (kg k) - ka k / 2) * ((y.ofLp 0 - x.ofLp 0) ^ 2 + (y.ofLp 1 - x.ofLp 1) ^ 2 + (y.ofLp 2 - x.ofLp 2) ^ 2) ≤ -2 * ka k * … + -ra 26 (kg k) * ((x.ofLp 0 - y.ofLp 0) ^ 2 + (x.ofLp 1 - y.ofLp 1) ^ 2 + (x.ofLp 2 - y.ofLp 2) ^ 2)
  linarith [mul_le_mul_of_nonneg_left h d,mul_nonneg d (sq_nonneg (x 0+y 0)),mul_nonneg d (sq_nonneg (x 1+y 1))]
def WW (x:Space) := fW (x 2) (ss x)
@[fun_prop] lemma WWc : Continuous WW := by unfold WW fW eg qq ss; /-> ⊢ Continuous fun x => ∑ n ∈ rg nq, (∑ l ∈ rg (sn n), ww n l * rexp (-wa n l * ((x.ofLp 2 - wp n l) ^ 2 + (x.ofLp 0 ^ 2 + x.ofLp 1 ^ 2))) + -kc n * rexp (-(2 * ka n) * ((x.ofLp 2 - kp n) ^ 2 + (x.ofLp 0 ^ 2 + x.ofLp 1 ^ 2)))) -/ fun_prop
lemma WWl (F:Facts) (x:Cf) : ∑i,WW (x i)≤∑i,∑j,(if i=j then 0 else rf 26 ‖x i-x j‖)+∑k∈rg nq,kc k*gm k := by
  trans ∑k∈rg nq,(∑i,∑j,(kc k*KK k (x i) (x j)-if i=j then kc k*KK k (x i) (x j) else 0)+kc k*gm k)
  --> ⊢ ∑ i, WW (x i) ≤ ∑ k ∈ rg nq, (∑ i, ∑ j, (kc k * KK k (x i) (x j) - if i = j then kc k * KK k (x i) (x j) else 0) + kc k * gm k)
  · unfold WW fW; rw [Finset.sum_comm]; refine Finset.sum_le_sum fun k n=>?_
    --> k : ℕ;  n : k ∈ rg nq
    --> ⊢ ∑ x_1, (∑ l ∈ rg (sn k), ww k l * eg ((x x_1).ofLp 2) (ss (x x_1)) (wa k l) (wp k l) + -kc k * eg ((x x_1).ofLp 2) (ss (x x_1)) (2 * ka k) (kp k)) ≤ … + kc k * gm k
    obtain ⟨c,d,s,-,-,p⟩ := F.2.2.2.2.2.1.1 k (by simpa using n)
    --> c : 0 ≤ kc k;  d : 0 ≤ ka k;  s : 0 < ks k;  p : ∀ l < sn k, 0 < se k l ∧ 0 < wa k l ∧ |wp k l| ≤ 8
    have h := mfield s (sn k) (se k) (sm k) (fun l=>ax (sp k l)) (fun l m=>(p l (by simpa using m)).1) x fun i=>ga (ka k) (ax (kp k)) (x i)
    --> h : 2 * ∑ i, ga (ka k) (ax (kp k)) (x i) * ∑ l ∈ rg (sn k), sm k l * (ga (se k l * (2 * ks k) / (se k l + 2 * ks k)) (ax (sp k l)) (x i) * vo (se k l + 2 * ks k)) ≤ ∑ i, ∑ j, ga (ka k) (ax (kp k)) (x i) * ga (ka k) (ax (kp k)) (x j) * ga (ks k) (x i) (x j) + vo (4 * ks k) * ∑ l ∈ rg (sn k), ∑ m ∈ rg (sn k), sm k l * sm k m * (ga (se k l * se k m / (se k l + se k m)) (ax (sp k l)) (ax (sp k m)) * vo (se k l + se k m))
    replace h := h.trans_eq (c:=∑i,∑j,KK k (x i) (x j)+gm k) (by simp only [KK,gm,ga,axx]; rfl)
    --> h : … ≤ ∑ i, ∑ j, KK k (x i) (x j) + gm k
    have A (y) : ∑l∈rg (sn k),ww k l*ga (wa k l) (ax (wp k l)) y=2*kc k*(ga (ka k) (ax (kp k)) y*∑l∈rg (sn k),sm k l*(ga (sb k l) (ax (sp k l)) y*vo (se k l+2*ks k))) := by
      simp only [Finset.mul_sum]; refine Finset.sum_congr rfl fun l m=>?_
      --> l : ℕ;  m : l ∈ rg (sn k)  ⊢ … = 2 * kc k * (ga (ka k) (ax (kp k)) y * (sm k l * …))
      have e := ga_mul (a:=ka k) (b:=sb k l) (p l (by simpa using m)).2.1 (ax (kp k)) (ax (sp k l)) y
      --> e : ga (ka k) (ax (kp k)) y * ga (sb k l) (ax (sp k l)) y = ga (ka k * sb k l / (ka k + sb k l)) (ax (kp k)) (ax (sp k l)) * ga (ka k + sb k l) (ct (ka k) (sb k l) (ax (kp k)) (ax (sp k l))) y
      rw [ct_ax,ga.eq_1 _ _ (ax _),axx] at e
      --> e : … = rexp (-(ka k * sb k l / (ka k + sb k l)) * (sp k l - kp k) ^ 2) * ga (ka k + sb k l) (ax ((ka k * kp k + sb k l * sp k l) / (ka k + sb k l))) y
      simp only [ww,wa,wp,show vol=vo from rfl]; /-> ⊢ 2 * kc k * sm k l * vo (se k l + 2 * ks k) * rexp (-(ka k * sb k l / (ka k + sb k l)) * (sp k l - kp k) ^ 2) * ga (ka k + sb k l) (ax ((ka k * kp k + sb k l * sp k l) / (ka k + sb k l))) y = … -/ linear_combination -(2*kc k*sm k l*vo (se k l+2*ks k))*e
    have B (y) : KK k y y=ga (2*ka k) (ax (kp k)) y := by simp [KK,ga,←exp_add]; /-> ⊢ -(ka k * ‖y - ax (kp k)‖ ^ 2) + -(ka k * ‖y - ax (kp k)‖ ^ 2) = -(2 * ka k * ‖y - ax (kp k)‖ ^ 2) -/ ring
    simp only [egx,A,sb,Finset.sum_sub_distrib,Finset.sum_add_distrib,Finset.sum_ite_eq,Finset.mem_univ,if_true,B,←Finset.mul_sum]
    --> ⊢ 2 * kc k * ∑ i, ga (ka k) (ax (kp k)) (x i) * ∑ l ∈ rg (sn k), sm k l * (ga (se k l * (2 * ks k) / (se k l + 2 * ks k)) (ax (sp k l)) (x i) * vo (se k l + 2 * ks k)) + -kc k * ∑ i, ga (2 * ka k) (ax (kp k)) (x i) ≤ kc k * ∑ i, ∑ i_1, KK k (x i) (x i_1) - kc k * ∑ i, ga (2 * ka k) (ax (kp k)) (x i) + kc k * gm k
    linarith [mul_le_mul_of_nonneg_left h c]
  --> ⊢ ∑ k ∈ rg nq, (∑ i, ∑ j, (kc k * KK k (x i) (x j) - if i = j then kc k * KK k (x i) (x j) else 0) + kc k * gm k) ≤ …
  rw [Finset.sum_add_distrib,add_le_add_iff_right,Finset.sum_comm]; refine Finset.sum_le_sum fun i _=>?_
  --> i : Fin 9;  x✝ : i ∈ Finset.univ
  --> ⊢ ∑ x_1 ∈ rg nq, ∑ j, (kc x_1 * KK x_1 (x i) (x j) - if i = j then kc x_1 * KK x_1 (x i) (x j) else 0) ≤ …
  rw [Finset.sum_comm]; refine Finset.sum_le_sum fun j _=>?_
  --> j : Fin 9;  x✝ : j ∈ Finset.univ  ⊢ ∑ x_1 ∈ rg nq, … ≤ …
  split_ifs <;> simp [KKl F]
lemma one9 (F:Facts) {ψ} (h:St ψ) (i) {v} (H:HI (fun x:Cf=>kin ψ i x+fP (x i 2) (ss (x i)) 3*ψ x^2) v) : 0≤ v+2*lam*((∫ x,ψ x*Qo (orb 14 0) i ψ x)+∫ x,ψ x*Qo (orb 14 2) i ψ x)+((∫ x,ψ x*Qo (orb 20 0) i ψ x)+∫ x,ψ x*Qo (orb 20 2) i ψ x) := by
  have N := nic h.d.continuous h.s
  --> N : Ni ψ
  have Q (e j) := hi (N.mi ((orbn e j).q N i).i)
  --> Q : ∀ (e j : ℕ), HI (fun x => ψ x * Qo (orb e j) i ψ x) (∫ (x : Cf), ψ x * Qo (orb e j) i ψ x)
  refine slice_nn ((H.add (((Q 14 0).add (Q 14 2)).mul _)).add ((Q 20 0).add (Q 20 2))) i fun x=>?_
  --> x : Fin 9 → Space
  --> ⊢ 0 ≤ ∫ (y : Space), kin ψ i (update x i y) + fP ((update x i y i).ofLp 2) (ss (update x i y i)) 3 * ψ (update x i y) ^ 2 + 2 * lam * (ψ (update x i y) * Qo (orb 14 0) i ψ (update x i y) + ψ (update x i y) * Qo (orb 14 2) i ψ (update x i y)) + (ψ (update x i y) * Qo (orb 20 0) i ψ (update x i y) + ψ (update x i y) * Qo (orb 20 2) i ψ (update x i y))
  have q (e j) : HI (fun y=>ψ (update x i y)*Qo (orb e j) i ψ (update x i y)) ((∫ y,orb e j y*ψ (update x i y))^2) := ⟨(N.u x i).mi (((orbn e j).q N i).u x i).i,by rw [Qs,sq]⟩
  have T (f:Space→ℝ) (h:∀v,HI f v→0≤ v) : 0≤∫ y,f y := by
    by_cases k:Integrable f; exact h _ (hi k); /-> k : ¬Integrable f volume -/ rw [integral_undef k]
  refine T _ fun v V=>?_
  --> H : HI (fun x => kin ψ i x + fP ((x i).ofLp 2) (ss (x i)) 3 * ψ x ^ 2) v✝
  --> V : HI (fun y => kin ψ i (update x i y) + fP ((update x i y i).ofLp 2) (ss (update x i y i)) 3 * ψ (update x i y) ^ 2 + 2 * lam * (ψ (update x i y) * Qo (orb 14 0) i ψ (update x i y) + ψ (update x i y) * Qo (orb 14 2) i ψ (update x i y)) + (ψ (update x i y) * Qo (orb 20 0) i ψ (update x i y) + ψ (update x i y) * Qo (orb 20 2) i ψ (update x i y))) v
  --> ⊢ 0 ≤ v
  have := oneb F (h.ud x i) (((V.sub (((q 14 0).add (q 14 2)).mul (2*lam))).sub ((q 20 0).add (q 20 2))).cg (fun y=>by simp only [kin_u h.d,update_self]; ring) rfl)
  linarith
lemma lower (F:Facts) {ψ} (h:St ψ) (P:Pauli 5 ψ) (n:∫ x,ψ x^2=1) : lb≤(Mo (2.5,5.5)).energy ψ := by
  have N := nic h.d.continuous h.s
  --> N : Ni ψ
  have O : HI (fun x=>ψ x^2) 1 := ⟨h.n,n⟩
  choose A a _ using h.v (2.5,5.5)
  --> A : Fin 9 → ℝ;  a : ∀ (i : Fin 9), HI (fun x => vn (2.5, 5.5) (x i) * ψ x ^ 2) (A i)
  --> a✝ : ∀ (i : Fin 9), -41 * ∫ (x : Cf), ψ x ^ 2 ≤ (1 / 2 * ∫ (x : Cf), kin ψ i x) - A i
  have e (i j) := hi (h.e i j)
  --> e : ∀ (i j : Fin 9), HI (fun x => 1 / ‖x i - x j‖ * ψ x ^ 2) (∫ (x : Cf), 1 / ‖x i - x j‖ * ψ x ^ 2)
  rw [Particles.energy,(ham (fun i=>hi (h.k i)) a e O).2,rep_eq (by norm_num) (by norm_num)]
  --> ⊢ lb ≤ (∑ i, ((1 / 2 * ∫ (x : Cf), kin ψ i x) - A i) + 1 / 2 * ∑ i, ∑ j, ∫ (x : Cf), 1 / ‖x i - x j‖ * ψ x ^ 2) + (4 / (2.5, 5.5).1 + 4 / (2.5, 5.5).2 + 16 / ((2.5, 5.5).1 + (2.5, 5.5).2)) * 1
  have W (i) := hi (ci2 h.d.continuous h.s (g:=fun x:Cf=>WW (x i)) (by fun_prop))
  --> W : ∀ (i : Fin 9), HI (fun x => WW (x i) * ψ x ^ 2) (∫ (x : Cf), WW (x i) * ψ x ^ 2)
  have w (i j) := hi (ci2 h.d.continuous h.s (g:=fun x:Cf=>if i=j then 0 else rf 26 ‖x i-x j‖) (by split_ifs <;> fun_prop))
  --> w : ∀ (i j : Fin 9), HI (fun x => (if i = j then 0 else rf 26 ‖x i - x j‖) * ψ x ^ 2) (∫ (x : Cf), (if i = j then 0 else rf 26 ‖x i - x j‖) * ψ x ^ 2)
  have o := Finset.sum_nonneg (s:=.univ) fun i _=>one9 F h i (((((hi (h.k i)).sub ((a i).mul 2)).add (W i)).add (O.mul (2*kap))).cg (fun x=>by simp [fP,WW,vn,Finset.sum_range_succ,qqx,zc,zp]; ring) rfl)
  --> o : 0 ≤ ∑ i, (((∫ (x : Cf), kin ψ i x) - 2 * A i + ∫ (x : Cf), WW (x i) * ψ x ^ 2) + 2 * kap * 1 + 2 * lam * ((∫ (x : Cf), ψ x * Qo (orb 14 0) i ψ x) + ∫ (x : Cf), ψ x * Qo (orb 14 2) i ψ x) + ((∫ (x : Cf), ψ x * Qo (orb 20 0) i ψ x) + ∫ (x : Cf), ψ x * Qo (orb 20 2) i ψ x))
  have m := (HI.sum .univ fun i _=>W i).le ((HI.sum .univ fun i _=>HI.sum .univ fun j _=>w i j).add (O.mul (∑k∈rg nq,kc k*gm k))) fun x=>by
    --> x : Cf
    --> ⊢ ∑ i, WW (x i) * ψ x ^ 2 ≤ ∑ i, ∑ i_1, (if i = i_1 then 0 else rf 26 ‖x i - x i_1‖) * ψ x ^ 2 + (∑ k ∈ rg nq, kc k * gm k) * ψ x ^ 2
    simp only [←Finset.sum_mul,←add_mul]; /-> ⊢ (∑ i, WW (x i)) * ψ x ^ 2 ≤ ((∑ i, ∑ i_1, if i = i_1 then 0 else rf 26 ‖x i - x i_1‖) + ∑ k ∈ rg nq, kc k * gm k) * ψ x ^ 2 -/ exact mul_le_mul_of_nonneg_right (WWl F x) (sq_nonneg _)
  --> m : ∑ i, ∫ (x : Cf), WW (x i) * ψ x ^ 2 ≤ (∑ i, ∑ i_1, ∫ (x : Cf), (if i = i_1 then 0 else rf 26 ‖x i - x i_1‖) * ψ x ^ 2) + (∑ k ∈ rg nq, kc k * gm k) * 1
  obtain ⟨a1,a2,a3,a4,D,a5,a6⟩ := core F 0 (by simp) (by simp)
  --> a1 : 0 < ∫ (x : Space), orb 14 0 x ^ 2;  a2 : ∫ (x : Space), orb 14 0 x ^ 2 ≤ 1;  a3 : 0 < an 0
  --> a4 : ∫ (x : Space), orb 20 0 x ^ 2 ≤ an 0;  D : ℝ
  --> a5 : HI (fun q => orb 14 0 q.1 ^ 2 * orb 14 0 q.2 ^ 2 * UU ‖q.1 - q.2‖) D;  a6 : lam * D ≤ 1
  obtain ⟨b1,b2,b3,b4,E,b5,b6⟩ := core F 2 (by simp) (by simp)
  --> b1 : 0 < ∫ (x : Space), orb 14 2 x ^ 2;  b2 : ∫ (x : Space), orb 14 2 x ^ 2 ≤ 1;  b3 : 0 < an 2
  --> b4 : ∫ (x : Space), orb 20 2 x ^ 2 ≤ an 2;  E : ℝ
  --> b5 : HI (fun q => orb 14 2 q.1 ^ 2 * orb 14 2 q.2 ^ 2 * UU ‖q.1 - q.2‖) E;  b6 : lam * E ≤ 1
  have L := F.2.2.2.1.2.1
  --> L : 0 ≤ lam
  have d (x) : orb 14 0 x*orb 14 2 x=0 := by
    by_cases k:‖x-ax (zp 0)‖≤ rb 0 2
    --> k : ‖x - ax (zp 0)‖ ≤ rb 0 2
    · simp [orb,tr,ch,(sep F x (i:=0) (j:=2) (by simp) (by simp) (by simp) k).not_ge]
    --> k : ¬‖x - ax (zp 0)‖ ≤ rb 0 2
    · simp [orb,tr,ch,k]
  have B (i j:Fin 9) : lam*(if i=j then 0 else ∫ x,ψ x*Qo (orb 14 0) i (Qo (orb 14 0) j ψ) x)+lam*(if i=j then 0 else ∫ x,ψ x*Qo (orb 14 2) i (Qo (orb 14 2) j ψ) x)+(∫ x:Cf,(if i=j then 0 else rf 26 ‖x i-x j‖)*ψ x^2)≤∫ x:Cf,1/‖x i-x j‖*ψ x^2 := by
    by_cases k:i=j; /-> k : i = j -/ simp [k]
    --> k : ¬i = j
    have b := bazley (orbn _ _) (orbn _ _) h d UUc UUp L a5 b5 a6 b6 k
    --> b : (lam * ∫ (x : Cf), ψ x * Qo (orb 14 0) i (Qo (orb 14 0) j ψ) x) + lam * ∫ (x : Cf), ψ x * Qo (orb 14 2) i (Qo (orb 14 2) j ψ) x ≤ ∫ (x : Cf), (UU ‖x i - x j‖)⁻¹ * ψ x ^ 2
    have c := ((hi (ci2 h.d.continuous h.s (g:=fun x:Cf=>(UU ‖x i-x j‖)⁻¹) (Continuous.inv₀ (by fun_prop) fun _=>(UUp _).ne'))).add (w i j)).lea (e i j) ((aene k).mono fun x p=>by rw [if_neg k,←add_mul]; /-> x : Cf;  p : 0 < ‖x i - x j‖  ⊢ ((UU ‖x i - x j‖)⁻¹ + rf 26 ‖x i - x j‖) * ψ x ^ 2 ≤ 1 / ‖x i - x j‖ * ψ x ^ 2 -/ exact mul_le_mul_of_nonneg_right (UUl F p) (sq_nonneg _))
    --> c : (∫ (x : Cf), (UU ‖x i - x j‖)⁻¹ * ψ x ^ 2) + ∫ (x : Cf), (if i = j then 0 else rf 26 ‖x i - x j‖) * ψ x ^ 2 ≤ ∫ (x : Cf), 1 / ‖x i - x j‖ * ψ x ^ 2
    simp only [if_neg k] at c ⊢; /-> c : … + ∫ (x : Cf), rf 26 ‖x i - x j‖ * ψ x ^ 2 ≤ …  ⊢ ((lam * …) + lam * …) + ∫ (x : Cf), rf 26 ‖x i - x j‖ * ψ x ^ 2 ≤ … -/ linarith
  have b := Finset.sum_le_sum (s:=.univ) fun i _=>Finset.sum_le_sum (s:=.univ) fun j _=>B i j
  --> b : ∑ i, ∑ i_1, (((lam * if i = i_1 then 0 else ∫ (x : Cf), ψ x * Qo (orb 14 0) i (Qo (orb 14 0) i_1 ψ) x) + lam * if i = i_1 then 0 else ∫ (x : Cf), ψ x * Qo (orb 14 2) i (Qo (orb 14 2) i_1 ψ) x) + ∫ (x : Cf), (if i = i_1 then 0 else rf 26 ‖x i - x i_1‖) * ψ x ^ 2) ≤ ∑ i, ∑ i_1, ∫ (x : Cf), 1 / ‖x i - x i_1‖ * ψ x ^ 2
  simp only [Finset.sum_add_distrib,Finset.sum_sub_distrib,←Finset.mul_sum,Finset.sum_const,Finset.card_univ,Fintype.card_fin,nsmul_eq_mul,Nat.cast_ofNat] at o b ⊢
  --> o : 0 ≤ ((∑ x, ∫ (x_1 : Cf), kin ψ x x_1) - 2 * ∑ i, A i + ∑ x, ∫ (x_1 : Cf), WW (x_1 x) * ψ x_1 ^ 2) + 2 * kap * (9 * 1) + 2 * lam * ((∑ x, ∫ (x_1 : Cf), ψ x_1 * Qo (orb 14 0) x ψ x_1) + ∑ x, ∫ (x_1 : Cf), ψ x_1 * Qo (orb 14 2) x ψ x_1) + ((∑ x, ∫ (x_1 : Cf), ψ x_1 * Qo (orb 20 0) x ψ x_1) + ∑ x, ∫ (x_1 : Cf), ψ x_1 * Qo (orb 20 2) x ψ x_1)
  --> b : ((lam * ∑ i, ∑ i_1, …) + lam * ∑ i, ∑ i_1, …) + ∑ x, ∑ x_1, ∫ (x_2 : Cf), (if x = x_1 then 0 else rf 26 ‖x_2 x - x_2 x_1‖) * ψ x_2 ^ 2 ≤ …
  --> ⊢ lb ≤ ((1 / 2 * ∑ i, ∫ (x : Cf), kin ψ i x) - ∑ x, A x + …) + (4 / 2.5 + 4 / 5.5 + 16 / (2.5 + 5.5)) * 1
  have z := F.2.2.2.2.2.1.2.2.2
  --> z : lb ≤ 3.6 + 4 / 5.5 - 9 * kap - 2 * lam - an 0 - an 2 - (∑ k ∈ rg nq, kc k * gm k) / 2
  have r : (4/2.5+4/5.5+16/(2.5+5.5):ℝ)=3.6+4/5.5 := by norm_num
  rw [r]
  --> ⊢ lb ≤ … + (3.6 + 4 / 5.5) * 1
  linarith [mul_le_mul_of_nonneg_left (count (orbn _ _) N n a1 a2) L,mul_le_mul_of_nonneg_left (count (orbn _ _) N n b1 b2) L,pauli (orbn _ _) N n P a3 a4,pauli (orbn _ _) N n P b3 b4]
lemma lowE (F:Facts) {b} (l:b≤ lb) (n:b≤0) : b≤ energyAt (2.5,5.5) := by
  refine Real.le_sInf ?_ n
  --> ⊢ ∀ x ∈ (molecule 9 5 [(4, !₂[0, 0, -(2.5, 5.5).1]), (1, !₂[0, 0, 0]), (4, !₂[0, 0, (2.5, 5.5).2])]).energy '' {ψ | (molecule 9 5 [(4, !₂[0, 0, -(2.5, 5.5).1]), (1, !₂[0, 0, 0]), (4, !₂[0, 0, (2.5, 5.5).2])]).IsState ψ}, b ≤ x
  rintro _ ⟨ψ,⟨a,b,c,d⟩,rfl⟩
  --> l : b✝ ≤ lb;  n : b✝ ≤ 0;  ψ : (Fin 9 → Space) → ℝ;  a : ContDiff ℝ (↑⊤) ψ;  b : HasCompactSupport ψ
  --> c : (molecule 9 5 [(4, !₂[0, 0, -(2.5, 5.5).1]), (1, !₂[0, 0, 0]), (4, !₂[0, 0, (2.5, 5.5).2])]).Allowed ψ
  --> d : ∫ (x : Fin 9 → Space), ψ x ^ 2 = 1
  --> ⊢ b✝ ≤ (molecule 9 5 [(4, !₂[0, 0, -(2.5, 5.5).1]), (1, !₂[0, 0, 0]), (4, !₂[0, 0, (2.5, 5.5).2])]).energy ψ
  exact l.trans (lower F ⟨a.of_le (by simp),b⟩ c d)

end
end
section
open MeasureTheory Real Set Function Numerics
noncomputable section
set_option maxHeartbeats 1000000
theorem main : Facts → Claim (-32.67023) ∧ ¬Claim (-29.65349) :=
  fun F=>by
  --> ⊢ Claim (-32.67023) ∧ ¬Claim (-29.65349)
  have u := upper F
  --> u : JoinedIn {x | x ∈ {r | 0 < r.1 ∧ 0 < r.2} ∧ energyAt x ≤ ub} (2.5, 5.5) (5.5, 2.5)
  obtain ⟨a,b⟩ := F.2.2.2.2.2.2.2.2.1
  --> a : -32.67023 ≤ lb;  b : ub ≤ -29.6535
  have l : ∀h∈{h:ℝ|JoinedIn {x∈{r:ℝ×ℝ|0<r.1∧0<r.2}|energyAt x≤h} (2.5,5.5) (5.5,2.5)},(-32.67023:ℝ)≤h :=
    fun h j=>(lowE F (by linarith) (by norm_num)).trans (JoinedIn.source_mem j).2
  refine ⟨le_csInf ⟨_,u⟩ l,fun c=>?_⟩
  --> c : Claim (-29.65349)  ⊢ False
  have : quantity≤ub := csInf_le ⟨_,l⟩ u
  unfold Claim at c; /-> c : -29.65349 ≤ quantity -/ linarith

end
end
```
